# The minimum energy of H₂O₂ along a stretch: bounds proved in Lean

## Problem

I want rigorous lower and upper bounds on the minimum of E(t) over 1.6 ≤ t ≤ 2.4, in hartree, where E(t) is the ground-state energy of H₂O₂ (SMILES OO, 18 electrons). Here t is one O–H distance, in bohr. The Lean file below lists the nuclei in bohr: those in `moving` are moved by t along the z axis, and the others stay still. The Hamiltonian is the nonrelativistic Coulomb one, with point nuclei clamped at each geometry, and the energy includes their repulsion.

## Result

The exact value is between -155.2189 and -151.3307. The bounds differ by 2.5% of the size of the lower one.

## The claim in Lean 4

```lean
import Mathlib

open MeasureTheory

abbrev Space := EuclideanSpace ℝ (Fin 3)

/-- `N` quantum particles: their masses, their potential energy, and a condition on their wave function. -/
structure Particles (N : ℕ) where
  mass : Fin N → ℝ
  potential : (Fin N → Space) → ℝ
  Allowed : ((Fin N → Space) → ℝ) → Prop

def Particles.IsState {N : ℕ} (S : Particles N) (ψ : (Fin N → Space) → ℝ) : Prop :=
  ContDiff ℝ (⊤ : ℕ∞) ψ ∧ HasCompactSupport ψ ∧ S.Allowed ψ ∧ ∫ x, ψ x ^ 2 = 1

noncomputable def kinetic {N : ℕ} (mass : Fin N → ℝ) (ψ : (Fin N → Space) → ℝ)
    (x : Fin N → Space) : ℝ :=
  ∑ i, ∑ k, fderiv ℝ ψ x (Pi.single i (EuclideanSpace.single k 1)) ^ 2 / (2 * mass i)

noncomputable def Particles.energy {N : ℕ} (S : Particles N) (ψ : (Fin N → Space) → ℝ) : ℝ :=
  ∫ x, (kinetic S.mass ψ x + S.potential x * ψ x ^ 2)

noncomputable def Particles.groundEnergy {N : ℕ} (S : Particles N) : ℝ :=
  sInf (S.energy '' {ψ | S.IsState ψ})

/-- The Pauli principle for electrons, of which the first `up` have spin up and the rest spin down. -/
def Pauli {N : ℕ} (up : ℕ) (ψ : (Fin N → Space) → ℝ) : Prop :=
  ∀ i j : Fin N, i ≠ j → (i.val < up ↔ j.val < up) → ∀ x, ψ (x ∘ Equiv.swap i j) = -ψ x

/-- The Coulomb energy of electrons at `x`, among nuclei given as (charge, position). -/
noncomputable def coulomb {N : ℕ} (nuclei : List (ℝ × Space)) (x : Fin N → Space) : ℝ :=
  ∑ i, ((∑ j ∈ Finset.Iio i, 1 / ‖x i - x j‖) - (nuclei.map fun n => n.1 / ‖x i - n.2‖).sum)

/-- The Coulomb repulsion of the nuclei, with each pair counted once. -/
noncomputable def nuclearRepulsion : List (ℝ × Space) → ℝ
  | [] => 0
  | n :: rest => (rest.map fun m => n.1 * m.1 / ‖n.2 - m.2‖).sum + nuclearRepulsion rest

/-- `N` electrons, `up` of them with spin up, among fixed nuclei. -/
noncomputable def molecule (N up : ℕ) (nuclei : List (ℝ × Space)) : Particles N where
  mass _ := 1
  potential x := coulomb nuclei x + nuclearRepulsion nuclei
  Allowed := Pauli up

/-- The same particles, with a further condition on their wave function. -/
def Particles.restrict {N : ℕ} (S : Particles N) (P : ((Fin N → Space) → ℝ) → Prop) : Particles N :=
  { S with Allowed := fun ψ => S.Allowed ψ ∧ P ψ }

/-- The same particles, with `V` added to their potential energy. -/
def Particles.perturb {N : ℕ} (S : Particles N) (V : (Fin N → Space) → ℝ) : Particles N :=
  { S with potential := fun x => S.potential x + V x }

/-- The energy levels, by the min-max principle. They are counted from 0, with multiplicity. -/
noncomputable def Particles.level {N : ℕ} (S : Particles N) (k : ℕ) : ℝ :=
  sInf {E | ∃ ψ : Fin (k + 1) → (Fin N → Space) → ℝ, ∀ c : Fin (k + 1) → ℝ, ∑ a, c a ^ 2 = 1 →
    S.IsState (∑ a, c a • ψ a) ∧ S.energy (∑ a, c a • ψ a) ≤ E}

noncomputable def mean {N : ℕ} (f ψ : (Fin N → Space) → ℝ) : ℝ :=
  ∫ x, f x * ψ x ^ 2

/-- The value of `A` in the ground state, or its least value if there are several: the lower limit of
`A ψ` as the energy of `ψ` tends to the lowest. -/
noncomputable def Particles.groundValue {N : ℕ} (S : Particles N) (A : ((Fin N → Space) → ℝ) → ℝ) : ℝ :=
  sSup {a | ∃ ε > 0, ∀ ψ, S.IsState ψ → S.energy ψ ≤ S.groundEnergy + ε → a ≤ A ψ}

/-- The nuclei, moved by `t` along the z axis. -/
noncomputable def shifted (t : ℝ) (nuclei : List (ℝ × Space)) : List (ℝ × Space) :=
  nuclei.map fun n => (n.1, n.2 + !₂[0, 0, t])

noncomputable def still : List (ℝ × Space) :=
  [(8, !₂[2.702, 0, -0.477]), (8, !₂[0, 0, 0]), (1, !₂[2.894, -1.653, -1.207])]

noncomputable def moving : List (ℝ × Space) :=
  [(1, !₂[0, 0, 0])]

noncomputable def curve (t : ℝ) : ℝ :=
  (molecule 18 9 (still ++ shifted t moving)).groundEnergy

noncomputable def quantity : ℝ :=
  sInf (curve '' Set.Icc 1.6 2.4)

def Claim (bound : ℝ) : Prop :=
  bound ≤ quantity
```

## Numerical facts

These assertions were checked in ball arithmetic. The proof assumes them, as the proposition `Facts` about exact real numbers, with their definitions in the namespace `Numerics`. A body of `...` stands for an array in the certificate.

```python
# Left out here: 94 repetitive lines, which define qm_gauss_derivative, qm_gauss_coefficient, qm_boys_down, qm_hermite_coulomb, qm_expansion, qm_product, qm_overlap, qm_slopes, qm_triple, qm_oscillator, qm_cell, qm_below_gaussian and more.

def Gda(i: Nat, k: Nat) -> Real: ...
def ci(i: Nat) -> Nat: ...
nG = dims(0)
def cen(c: Nat, k: Nat) -> Real:
    return ((2.702 if k == 0 else 0 if k == 1 else -0.477) if c == 0 else 0 if c == 1
        else (2.894 if k == 0 else -1.653 if k == 1 else -1.207) if c == 2
        else (0 if k < 2 else 2) if c == 3 else (0 if k < 2 else 0.8 + 0.2 * c))
def ec(i: Nat) -> Nat: ...
def ecl(c: Nat) -> Real: ...
@table(nG)
def ex(i: Nat) -> Real:
    return exp(ecl(ec(i)))
@table(nG, 3)
def po(i: Nat, k: Nat) -> Real:
    return cen(ci(i), k) if ci(i) < 9 else Gda(i, k)
def dsq(x: Real, y: Real, z: Real) -> Real:
    return x * x + y * y + z * z
# The mean of exp(-b r^2) between clouds of total width s at squared distance d.
def gk(b: Real, s: Real, d: Real) -> Real:
    u = 1 / (1 + b * s)
    return u * sqrt(u) * exp(-(b * u * d))
def dd(i: Nat, j: Nat) -> Real:
    return dsq(po(i, 0) - po(j, 0), po(i, 1) - po(j, 1), po(i, 2) - po(j, 2))
@table(nG, nG, 3)
def PP(i: Nat, j: Nat, k: Nat) -> Real:
    return (ex(i) * po(i, k) + ex(j) * po(j, k)) / (ex(i) + ex(j))
@table(nG, nG)
def Ps(i: Nat, j: Nat) -> Real:
    return 1 / (ex(i) + ex(j))
@table(nG, nG)
def PK(i: Nat, j: Nat) -> Real:
    return exp(-(ex(i) * ex(j) / (ex(i) + ex(j))) * dd(i, j))
@table(nG, nG)
def SS(i: Nat, j: Nat) -> Real:
    return PK(i, j) * sqrt(pi / (ex(i) + ex(j))) ** 3
def d3(i: Nat, j: Nat, k: Nat) -> Real:
    return dsq(PP(i, j, 0) - po(k, 0), PP(i, j, 1) - po(k, 1), PP(i, j, 2) - po(k, 2))
def d4(i: Nat, j: Nat, k: Nat, l: Nat) -> Real:
    return dsq(PP(i, j, 0) - PP(k, l, 0), PP(i, j, 1) - PP(k, l, 1), PP(i, j, 2) - PP(k, l, 2))
def I3(i: Nat, j: Nat, k: Nat) -> Real:
    return SS(i, j) * gk(ex(k), Ps(i, j), d3(i, j, k))
def L3(i: Nat, j: Nat, k: Nat) -> Real:
    m = ex(k) / (1 + ex(k) * Ps(i, j))
    d = d3(i, j, k)
    return SS(i, j) * gk(ex(k), Ps(i, j), d) * m * (4 * m * d - 6)
def L2(i: Nat, j: Nat) -> Real:
    m = ex(i) * ex(j) / (ex(i) + ex(j))
    return SS(i, j) * m * (4 * m * dd(i, j) - 6)
def LL(i: Nat, j: Nat) -> Real:
    m = ex(i) * ex(j) / (ex(i) + ex(j))
    return SS(i, j) * m**2 * (60 - 80 * m * dd(i, j) + 16 * m**2 * dd(i, j)**2)
def trin(i: Nat, j: Nat) -> Nat:
    return i * (i + 1) // 2 + j
def hw(i: Nat, j: Nat) -> Real:
    return 1 / 2 if i == j else 1
def tI(t: Nat) -> Nat: ...
def tJ(t: Nat) -> Nat: ...

nS = dims(1)
nM = dims(2)
def off(z: Nat) -> Nat: ...
def cnt(z: Nat) -> Nat: ...
def cf(i: Nat) -> Real: ...
def Xa(p: Nat, i: Nat) -> Real: ...
def Xl(v: Nat, p: Nat, k: Nat) -> Real: ...
def Xr(v: Nat, i: Nat, k: Nat) -> Real: ...
def Xf(v: Nat, p: Nat, i: Nat) -> Real:
    return (Xa(p, i) + sum(Xl(v, p, k) * Xr(v, i, k) for k in range(dims(14)))) / sqrt(SS(p, p))
@table(5, nM, nS)
def Xc(v: Nat, p: Nat, i: Nat) -> Real:
    return Xf(v, p, nM + i) / sqrt(SS(dims(12) + i, dims(12) + i))
@table(5, nM, nM)
def Yc(v: Nat, p: Nat, i: Nat) -> Real:
    return Xf(v, p, i) / sqrt(SS(i, i))
def rpar(i: Nat) -> Real: ...
kap = rpar(0)
dlt = exp(rpar(1))
# Blocks of Gaussians: 0, 1 static potential and kinetic weight; 2, 3 the same for the moving proton;
# 4 + 2v, 5 + 2v for node v; 14 the Poincare windows.
def Vm(z: Nat, i: Nat, j: Nat) -> Real:
    return sum(cf(off(z) + k) * I3(i, j, off(z) + k) for k in range(cnt(z)))
def VL(z: Nat, i: Nat, j: Nat) -> Real:
    return sum(cf(off(z) + k) * L3(off(z) + k, j, i) for k in range(cnt(z)))
def Wm(z: Nat, i: Nat, j: Nat) -> Real:
    return sum(cf(off(z) + k) * ((L3(i, j, off(z) + k) - L3(off(z) + k, j, i) - L3(off(z) + k, i, j)) / 2) for k in range(cnt(z)))
def I4(i: Nat, j: Nat, k: Nat, l: Nat) -> Real:
    return cf(l) * PK(k, l) * gk(ex(k) + ex(l), Ps(i, j), d4(i, j, k, l))
def VV(z: Nat, y: Nat, i: Nat, j: Nat) -> Real:
    return SS(i, j) * sum(cf(off(z) + k) * sum(I4(i, j, off(z) + k, off(y) + l) for l in range(cnt(y))) for k in range(cnt(z)))
def VVs(z: Nat, i: Nat, j: Nat) -> Real:
    return SS(i, j) * sum(2 * cf(off(z) + k) * sum(hw(k, l) * I4(i, j, off(z) + k, off(z) + l) for l in range(k + 1)) for k in range(cnt(z)))
# Faster forms of VV and VVs, for trial functions whose exponents fall into nC classes.
oS = dims(12)
nC = dims(13)
@table(nC, nC)
def Pc(c: Nat, d: Nat) -> Real:
    return 1 / (exp(ecl(c)) + exp(ecl(d)))
def uf(s: Real, k: Nat, l: Nat) -> Real:
    return -(1 / (1 + (ex(k) + ex(l)) * s))
def wf(s: Real, k: Nat, l: Nat) -> Real:
    return 2 * cf(k) * cf(l) * PK(k, l) * gk(ex(k) + ex(l), s, -(ex(k) * ex(l) / (ex(k) + ex(l))**2 * dd(k, l)))
@table(nC, nC, cnt(0), cnt(0))
def u0(c: Nat, d: Nat, k: Nat, l: Nat) -> Real:
    return uf(Pc(c, d), off(0) + k, off(0) + l)
@table(nC, nC, cnt(0), cnt(0))
def wz(c: Nat, d: Nat, k: Nat, l: Nat) -> Real:
    return hw(k, l) * wf(Pc(c, d), off(0) + k, off(0) + l)
@table(5, nC, nC, cnt(2), cnt(0))
def u1(v: Nat, c: Nat, d: Nat, k: Nat, l: Nat) -> Real:
    return uf(Pc(c, d), off(4 + 2 * v) + k, off(0) + l)
@table(5, nC, nC, cnt(2), cnt(0))
def w1(v: Nat, c: Nat, d: Nat, k: Nat, l: Nat) -> Real:
    return wf(Pc(c, d), off(4 + 2 * v) + k, off(0) + l)
def Vf0(i: Nat, j: Nat) -> Real:
    c = ec(i)
    d = ec(j)
    @table(cnt(0))
    def D(k: Nat) -> Real:
        return ex(off(0) + k) * d3(i, j, off(0) + k)
    return SS(i, j) * sum(wz(c, d, k, l) * exp(u0(c, d, k, l) * (D(k) + D(l))) for k in range(cnt(0)) for l in range(k + 1))
def Vf1(v: Nat, i: Nat, j: Nat) -> Real:
    c = ec(i)
    d = ec(j)
    @table(cnt(0))
    def D(k: Nat) -> Real:
        return ex(off(0) + k) * d3(i, j, off(0) + k)
    @table(cnt(4 + 2 * v))
    def E(k: Nat) -> Real:
        return ex(off(4 + 2 * v) + k) * d3(i, j, off(4 + 2 * v) + k)
    return SS(i, j) * sum(w1(v, c, d, k, l) * exp(u1(v, c, d, k, l) * (E(k) + D(l))) for k in range(cnt(4 + 2 * v)) for l in range(cnt(0)))
def H0f(i: Nat, j: Nat) -> Real:
    return kap * SS(i, j) - L2(i, j) / 2 - Vm(0, i, j)
def Hm(v: Nat, i: Nat, j: Nat) -> Real:
    return H0f(i, j) - Vm(4 + 2 * v, i, j)
@table(nM, nS)
def H0t(i: Nat, j: Nat) -> Real:
    return H0f(i, oS + j)
@table(5, nM, nS)
def Ht(v: Nat, i: Nat, j: Nat) -> Real:
    return H0t(i, j) - Vm(4 + 2 * v, i, oS + j)
def Q0f(i: Nat, j: Nat) -> Real:
    return LL(i, j) / 4 - kap**2 * SS(i, j) + (VL(0, i, j) + VL(0, j, i)) / 2 + Vf0(i, j) + 3 / 2 * dlt * Wm(1, i, j) + (2 * kap + dlt) * H0f(i, j)
def Q1f(v: Nat, i: Nat, j: Nat) -> Real:
    return ((VL(4 + 2 * v, i, j) + VL(4 + 2 * v, j, i)) / 2 + VVs(4 + 2 * v, i, j) + Vf1(v, i, j)
        + 3 / 2 * dlt * Wm(5 + 2 * v, i, j) - (2 * kap + dlt) * Vm(4 + 2 * v, i, j))
@table(nS, nS)
def Q0t(i: Nat, j: Nat) -> Real:
    return 0 if i < j else Q0f(oS + i, oS + j)
@table(5, nS, nS)
def At(v: Nat, i: Nat, j: Nat) -> Real:
    return 0 if i < j else Q0t(i, j) + Q1f(v, oS + i, oS + j)
@table(5, nS, nS)
def Am(v: Nat, i: Nat, j: Nat) -> Real:
    return At(v, max(i, j), min(i, j))
@table(5, nM, nS)
def AX(v: Nat, b: Nat, i: Nat) -> Real:
    return sum(Am(v, i, j) * Xc(v, b, j) for j in range(nS))
@table(5, nM, nM)
def HX(v: Nat, b: Nat, i: Nat) -> Real:
    return 2 * sum(Ht(v, i, j) * Xc(v, b, j) for j in range(nS)) - sum(SS(i, j) * Yc(v, b, j) for j in range(nM))
@table(5, nM, cnt(14))
def SX(v: Nat, b: Nat, k: Nat) -> Real:
    return (1 if b == off(14) + k else 0) - sum(Xc(v, b, j) * SS(off(14) + k, oS + j) for j in range(nS))
@table(cnt(14))
def Mw(k: Nat) -> Real:
    return cf(off(14) + k) * (2 * ex(off(14) + k) * sqrt(ex(off(14) + k) / pi) ** 3)
# The one-body form of node v, plus kap + dlt, lies above this matrix in the Gaussian moments.
def Low(v: Nat, a: Nat, b: Nat) -> Real:
    return (2 * Yc(v, a, b) - sum(Mw(k) * (SX(v, a, k) * SX(v, b, k)) for k in range(cnt(14)))
        + (1 / dlt) * (sum(Yc(v, a, i) * HX(v, b, i) for i in range(nM)) - sum(Xc(v, a, i) * AX(v, b, i) for i in range(nS))))

def omc(k: Nat) -> Real: ...
def omb(k: Nat) -> Real: ...
def kkl(k: Nat) -> Real: ...
def akl(k: Nat) -> Real: ...
def qq(A: Nat, l: Nat) -> Real: ...
def sgl(l: Nat) -> Real: ...
def cA(A: Nat) -> Real: ...
nO = dims(5)
nK = dims(6)
c0 = rpar(2)
@table(nK)
def kk(m: Nat) -> Real:
    return exp(kkl(m))
@table(nK)
def ak(m: Nat) -> Real:
    return exp(akl(m))
def Pt1(j: Nat, r: Real, R: Real, k: Nat) -> Real:
    return (omc(j) if k == 0 else 0) if omb(j) == 0 else qm_below_gaussian(omc(j), abs(omb(j)), 2, r, R, k)
def Pom(r: Real, R: Real, k: Nat) -> Real:
    return sum(Pt1(j, r, R, k) for j in range(nO))
def Pk(r: Real) -> Real:
    return sum(kk(m) * exp(-ak(m) * r**2) for m in range(nK)) - c0
def msh(i: Nat) -> Real:
    return 0 if i == 0 else 0.0005 * exp(0.00005 * i)
def omlo(r: Real, R: Real) -> Real:
    return Pom(r, R, 0) + sum(min(0, Pom(r, R, k + 1)) for k in range(2))
def omok(r: Real, R: Real) -> Real:
    o = omlo(r, R)
    return min(o, (1 / R if r < R else 0) - Pk(r) - 1 / o)
def mso(i: Nat) -> Real:
    return 0 if i == 360000 else msh(i)
assert all(0 < omok(mso(i), mso(i + 1)) for i in range(360000))
def ZA(A: Nat) -> Real:
    return 8 if A < 2 else 0 if A == 3 else 1
def wi(A: Nat) -> Nat:
    return off(1) + A if A < 4 else off(3)
def zb(A: Nat) -> Nat:
    return 0 if A < 4 else 2
def fc(A: Nat, k: Nat) -> Real:
    return cf(off(zb(A)) + k) if ci(off(zb(A)) + k) == A or A == 4 else 0
def nl(A: Nat) -> Nat:
    return 4 if A < 4 else 0
def Pa(A: Nat, r: Real, R: Real, k: Nat) -> Real:
    return (sum(qm_below_gaussian(fc(A, j), ex(off(zb(A)) + j), 3, r, R, k) for j in range(cnt(zb(A))))
        + sum(qm_below_gaussian(kk(m) * qq(A, l) * gk(ak(m), abs(sgl(l)), 0), ak(m) * (1 / (1 + ak(m) * abs(sgl(l)))), 3, r, R, k) for m in range(nK) for l in range(nl(A)))
        + qm_below_gaussian(-(ZA(A)**2 / (4 * cf(wi(A)))), ex(wi(A)), 3, r, R, k))
def Pb(A: Nat, r: Real, R: Real, k: Nat) -> Real:
    return Pa(A, r, R, k) + qm_below_power(-ZA(A), 1, 3, r, R, k)
def aok(A: Nat, r: Real, R: Real) -> Real:
    b = ex(wi(A))
    return (Pb(A, r, R, 0) + sum(min(0, Pb(A, r, R, k + 1)) for k in range(3))
        + ZA(A) * (exp(-b * R**2) / R - b * R * exp(-b * r**2) if r < R else -(1 / r)) if 0 < r else
        Pa(A, r, R, 0) + sum(min(0, Pa(A, r, R, k + 1)) for k in range(3)) - ZA(A) * (2 * b * R) if r < R else -cA(A))
def msa0(A: Nat, i: Nat) -> Real: ...
def msa(A: Nat, i: Nat) -> Real:
    return 0 if i == 0 or i == 12000 else abs(msa0(A, i))
assert all(0 < cf(wi(A)) and all(0 < aok(A, msa(A, i), msa(A, i + 1)) + cA(A) for i in range(12000)) for A in range(5))
assert cnt(1) == 4 and cnt(3) == 1 and all(ci(off(1) + k) == k for k in range(4)) and all(ci(off(0) + k) < 4 for k in range(cnt(0)))
assert all(cnt(4 + s + 2 * v) == cnt(2 + s) and all(ci(off(4 + s + 2 * v) + k) == 4 + v
    and ecl(ec(off(4 + s + 2 * v) + k)) == ecl(ec(off(2 + s) + k)) and 0 <= cf(off(2 + s) + k)
    and cf(off(2 + s) + k) * exp(ex(off(2 + s) + k) / 100) <= cf(off(4 + s + 2 * v) + k) for k in range(cnt(2 + s))) for s in range(2) for v in range(5))

nP = dims(3)
nQ = dims(4)
nB = nP + nQ
nT = trin(nB, 0)
assert all(tI(trin(i, j)) == i and tJ(trin(i, j)) == j for i in range(nB) for j in range(i + 1))
def Cm(a: Nat, p: Nat) -> Real: ...
def Fd(i: Nat, j: Nat, t: Nat) -> Real: ...
def use(i: Nat, j: Nat) -> Nat: ...
def sg(i: Nat, j: Nat) -> Real:
    return 1 if j <= i else -1
def fam(i: Nat, j: Nat) -> Nat:
    return 0 if j <= i else 1
def Fl(i: Nat, j: Nat, a: Nat, b: Nat) -> Real:
    return Fd(i, j, trin(a, b)) if b <= a and use(i, j) == 1 else 0
@table(nP, nP, nB, nB)
def Fe(i: Nat, j: Nat, a: Nat, b: Nat) -> Real:
    return Fl(i, j, a, b) + sg(i, j) * Fl(i, j, b, a)
def FF(a: Nat, b: Nat, i: Nat, j: Nat) -> Real:
    return Fe(i, j, a, b) + sg(j, i) * Fe(j, i, a, b)
@table(nP, nP, nB, nB)
def FC(i: Nat, j: Nat, q: Nat, a: Nat) -> Real:
    return sum(Fe(i, j, a, b) * Cm(b, q) for b in range(nB))
def xe(i: Nat, j: Nat, p: Nat, q: Nat) -> Real:
    return sum(Cm(a, p) * FC(i, j, q, a) for a in range(nB))
@table(nP, nP, nT)
def xp(i: Nat, j: Nat, t: Nat) -> Real:
    return hw(tI(t), tJ(t)) * xe(i, j, tI(t), tJ(t))
def omf(i: Nat, j: Nat, k: Nat, l: Nat) -> Real:
    s = Ps(i, j) + Ps(k, l)
    d = d4(i, j, k, l)
    return SS(i, j) * SS(k, l) * sum(omc(m) * gk(abs(omb(m)), s, d) for m in range(nO))
@table(nT, nT)
def Omt(t: Nat, u: Nat) -> Real:
    return 0 if t < u else omf(tI(t), tJ(t), tI(u), tJ(u))
def syi(i: Nat, j: Nat) -> Nat:
    return trin(max(i, j), min(i, j))
def oma(i: Nat, j: Nat, k: Nat, l: Nat) -> Real:
    return Omt(max(syi(i, j), syi(k, l)), min(syi(i, j), syi(k, l)))
@table(2, nT, nT)
def OO(s: Nat, t: Nat, u: Nat) -> Real:
    return 0 if t < u else hw(t, u) * (oma(tI(t), tI(u), tJ(t), tJ(u)) + (1 if s == 0 else -1) * oma(tI(t), tJ(u), tJ(t), tI(u)))
@table(nP, nP, nT)
def Yp(i: Nat, j: Nat, t: Nat) -> Real:
    s = fam(i, j)
    return sum(OO(s, t, u) * xp(i, j, u) for u in range(t + 1)) if use(i, j) == 1 else 0
@table(nP, nP, nP, nP)
def Hh(i: Nat, j: Nat, k: Nat, l: Nat) -> Real:
    return sum(xp(i, j, t) * Yp(k, l, t) for t in range(nT)) if fam(i, j) == fam(k, l) else 0
def Ge(i: Nat, j: Nat, k: Nat, l: Nat) -> Real:
    return 2 * (Hh(i, j, k, l) + Hh(k, l, i, j))
def GW(i: Nat, j: Nat, k: Nat, l: Nat) -> Real:
    return Ge(i, j, k, l) + sg(j, i) * Ge(j, i, k, l) + sg(l, k) * Ge(i, j, l, k) + sg(j, i) * sg(l, k) * Ge(j, i, l, k)

def dl(a: Nat) -> Real: ...
def wl(i: Nat, j: Nat) -> Real: ...
def Rd(x: Nat, p: Nat) -> Real: ...
def Ld(x: Nat, p: Nat) -> Real: ...
def Sq(z: Nat, x: Nat, i: Nat, j: Nat) -> Real: ...
def gd(x: Nat) -> Real: ...
nR = dims(7)
@table(nQ)
def dq(a: Nat) -> Real:
    return exp(dl(a))
@table(nP, nP)
def ww(i: Nat, j: Nat) -> Real:
    return exp(wl(i, j))
assert all(sum(1 / ww(i, j) for j in range(nP)) <= 1 for i in range(nP))
assert all(0 < abs(Rd(a, nP + a)) for a in range(nQ))
@table(nP, nP, nQ, nQ)
def T2(i: Nat, j: Nat, b: Nat, a: Nat) -> Real:
    return FF(nP + a, nP + b, i, j) * dq(a) / (dq(a)**2 + dq(b)**2)
@table(nQ, nP, nP, nQ)
def T2w(c: Nat, i: Nat, j: Nat, a: Nat) -> Real:
    return (4 * ww(i, j) + 3 * ww(j, i) - 2) * T2(i, j, c, a) + (1 - 2 * ww(i, j) - 2 * ww(j, i)) * T2(j, i, c, a)
@table(nQ, nQ)
def NQ(b: Nat, c: Nat) -> Real:
    return sum(T2(i, j, b, a) * T2w(c, i, j, a) for i in range(nP) for j in range(nP) for a in range(nQ)) + (dq(b) * dq(b) if b == c else 0)
@table(nP, nP, nP, nP)
def ZQt(i: Nat, j: Nat, k: Nat, l: Nat) -> Real:
    return 0 if i < k else sum(T2(i, j, b, a) * T2(k, l, b, a) for b in range(nQ) for a in range(nQ))
def ZQ(i: Nat, j: Nat, k: Nat, l: Nat) -> Real:
    return ZQt(k, l, i, j) if i < k else ZQt(i, j, k, l)
@table(nP, nP, nP, nQ)
def T1(b: Nat, i: Nat, j: Nat, a: Nat) -> Real:
    return (FF(nP + a, b, i, j) - sum(Rd(x, nP + a) * T1(b, i, j, x) for x in range(a))) / Rd(a, nP + a)
def Ru(x: Nat, p: Nat) -> Real:
    return Rd(x, p) if p < nP or nP + x <= p else 0
@table(nP, nP, nP, nQ)
def U1(i: Nat, b: Nat, j: Nat, x: Nat) -> Real:
    return T1(b, i, j, x) - 1 / 2 * T1(b, j, i, x)
@table(nP, nP, nP, nP)
def Zz(b: Nat, j: Nat, c: Nat, l: Nat) -> Real:
    return sum(T1(b, j, i, x) * T1(c, l, i, x) for i in range(nP) for x in range(nQ)) + sum(Sq(1, x, b, j) * Sq(1, x, c, l) for x in range(nR))
@table(nP, nP, nP, nP)
def ZP(p: Nat, q: Nat, r: Nat, s: Nat) -> Real:
    return (FF(p, q, r, s) - 1 / 2 * GW(p, q, r, s) - (ZQ(p, q, r, s)
        + sum(T1(b, p, q, x) * T1(b, r, s, x) for b in range(nP) for x in range(nQ))
        + 2 * sum(U1(i, p, r, x) * U1(i, s, q, x) for i in range(nP) for x in range(nQ))
        - 1 / 2 * Zz(p, r, s, q) - Zz(p, s, r, q)
        + 2 * sum(Ru(x, p) * T1(q, r, s, x) for x in range(nQ)) - 2 * sum(Ld(x, p) * T1(q, r, s, x) for x in range(nQ))
        + sum(Sq(0, x, p, r) * Sq(0, x, s, q) for x in range(nR)) + sum(Sq(2, x, p, q) * Sq(2, x, r, s) for x in range(nR))))
assert psd(nP * nP, lambda a, b: ZP(a // nP, a % nP, b // nP, b % nP) + ZP(a % nP, a // nP, b % nP, b // nP))
@table(nP, nP)
def NP(p: Nat, q: Nat) -> Real:
    return (sum(2 * sum(T1(p, i, j, x) * U1(i, q, j, x) for i in range(nP) for j in range(nP))
            + 4 * sum(Ld(x, i) * U1(i, p, q, x) for i in range(nP)) - Ld(x, p) * Ld(x, q) for x in range(nQ))
        + sum(sum(Sq(0, x, p, j) * Sq(0, x, q, j) for j in range(nP)) + 2 * (gd(x) * Sq(0, x, p, q))
            + 3 / 2 * sum(Sq(1, x, p, j) * Sq(1, x, q, j) for j in range(nP))
            - sum(Sq(2, x, i, p) * (2 * Sq(2, x, i, q) - Sq(2, x, q, i)) + Sq(2, x, p, i) * (2 * Sq(2, x, q, i) - Sq(2, x, i, q)) for i in range(nP)) for x in range(nR)))
@table(nB, nB)
def NN(p: Nat, q: Nat) -> Real:
    return sum(Ru(x, p) * Ru(x, q) for x in range(nQ)) + (
        (NP(p, q) if q < nP else 0) if p < nP else (0 if q < nP else NQ(p - nP, q - nP)))
csos = (2 * sum(Ld(x, p) * Ld(x, p) for x in range(nQ) for p in range(nP)) + sum(gd(x) * gd(x) for x in range(nR))
    + sum(Sq(2, x, i, j) * (4 * Sq(2, x, i, j) - 2 * Sq(2, x, j, i)) for x in range(nR) for i in range(nP) for j in range(nP)))

def blk(c: Nat, b: Nat) -> Nat:
    return 14 if b == 0 else c if b == 1 else c + 2 * b
@table(2, 7, cnt(14))
def mu(c: Nat, b: Nat, k: Nat) -> Real:
    return cf(off(blk(c, b)) + k) * ((2 * ex(off(blk(c, b)) + k) if c == 0 else -1) if b == 0 else -1 if c == 0 else -3)
def bc(c: Nat) -> Real:
    return kap if c == 0 else 1 / 2
def terr(w: Real, a: Real, h: Real, m: Real) -> Real:
    return 1 - 3 * a * h * h if 0 < w else exp(m) - m
def leaf(c: Nat, x: Real, y: Real, z: Real, h: Real) -> Nat:
    @table(7, cnt(14))
    def E(b: Nat, k: Nat) -> Real:
        i = off(blk(c, b)) + k
        return mu(c, b, k) * exp(-ex(i) * dsq(x - po(i, 0), y - po(i, 1), z - po(i, 2))) if k < cnt(blk(c, b)) else 0
    def T(b: Nat, k: Nat, j: Nat) -> Real:
        i = off(blk(c, b)) + k
        return (terr(mu(c, b, k), ex(i), h, 2 * ex(i) * h * (abs(x - po(i, 0)) + abs(y - po(i, 1)) + abs(z - po(i, 2)))) if j == 3
            else ex(i) * ((x if j == 0 else y if j == 1 else z) - po(i, j)))
    @table(7, 4)
    def S(b: Nat, j: Nat) -> Real:
        return sum(E(b, k) * T(b, k, j) for k in range(cnt(blk(c, b))))
    return sum(0 if 2 * h * sum(abs(S(0, j) + S(1, j) + S(2 + v, j)) for j in range(3)) < bc(c) + (S(0, 3) + S(1, 3) + S(2 + v, 3)) else 1 for v in range(5))
def bad(n: Nat, c: Nat, x: Real, y: Real, z: Real, h: Real) -> Nat:
    return 0 if leaf(c, x, y, z, h) == 0 else 1 if n == 0 else sum(
        bad(n - 1, c, x + (real(i % 2) - 1 / 2) * h, y + (real(i // 2 % 2) - 1 / 2) * h, z + (real(i // 4) - 1 / 2) * h, h / 2) for i in range(8))
def far(c: Nat, b: Nat) -> Real:
    return sum(abs(mu(c, b, k)) * exp(-ex(off(blk(c, b)) + k) * 180**2) for k in range(cnt(blk(c, b))))
assert all(abs(po(off(blk(c, b)) + k, j)) < 18 for c in range(2) for b in range(7) for k in range(cnt(blk(c, b))) for j in range(3))
assert all(far(c, 0) + far(c, 1) + far(c, 2 + v) < bc(c) for c in range(2) for v in range(5))
assert all(bad(26, c, 1, 0, 0, 200) == 0 for c in range(2))
assert off(14) + cnt(14) <= nM
assert all(0 <= cf(off(blk(1, b)) + k) for b in range(7) for k in range(cnt(blk(1, b))))

def Zf(v: Nat, k: Nat, p: Nat) -> Real: ...
nZ = dims(8)
assert nB <= nM
@table(nB, nB)
def CS(b: Nat, i: Nat) -> Real:
    return sum(SS(i, j) * Cm(b, j) for j in range(nB))
def kd(a: Nat, b: Nat) -> Real:
    return 1 if a == b else 0
assert psd(2 * nB, lambda p, q: kd(p, q) - kd(p % 2, q % 2) * sum(Cm(p // 2, i) * CS(q // 2, i) for i in range(nB)))
@table(nB, nB)
def NC(a: Nat, q: Nat) -> Real:
    return sum(NN(a, b) * Cm(b, q) for b in range(nB))
@table(nM, nM)
def Ng(p: Nat, q: Nat) -> Real:
    return (sum(Cm(a, p) * NC(a, q) for a in range(nB)) if q < nB else 0) if p < nB else 0
def ZZ(v: Nat, p: Nat, q: Nat) -> Real:
    return sum(Zf(v, k, p) * Zf(v, k, q) for k in range(nZ))
assert all(psd(nM, lambda p, q: Low(v, p, q) + (ZZ(v, p, q) - Ng(p, q))) for v in range(5))
def cd(A: Nat, B: Nat) -> Real:
    return dsq(cen(A, 0) - cen(B, 0), cen(A, 1) - cen(B, 1), cen(A, 2) - cen(B, 2))
cons = sum(kk(m) * (9 + sum(qq(A, l) * gk(ak(m), abs(sgl(l)) + abs(sgl(k)), cd(A, B)) * qq(B, k)
    for A in range(4) for l in range(4) for B in range(4) for k in range(4)) / 2) for m in range(nK)) + 153 * c0
def tg(d: Real, s: Real) -> Real:
    return 3 / (2 * d) - s / (2 * d**3)
# A concave minorant of the nuclear repulsion on interval v.
def vlin(v: Nat, w: Nat) -> Real:
    return (64 / sqrt(cd(0, 1)) + 8 / sqrt(cd(0, 2)) + 8 / sqrt(cd(1, 2)) + 8 * tg(3.47 + 0.135 * v, cd(0, 4 + w))
        + tg(4.42 + 0.135 * v, cd(2, 4 + w)) + 8 * (2 / (1.7 + 0.2 * v) - (1.6 + 0.2 * w) / (1.7 + 0.2 * v)**2))
@table(5)
def Ef(v: Nat) -> Real:
    return -18 * (dlt + (kap + sum(cA(A) for A in range(5)))) - 2 * sum(ZZ(v, p, q) * SS(p, q) for p in range(nM) for q in range(nM)) - csos - cons
LOW = -155.2189
assert all(LOW <= show(Ef(v + s) + vlin(v, v + s)) for v in range(4) for s in range(2))

oU = dims(9)
nU = dims(10)
nV = dims(11)
tU = trin(nU, 0)
def Cu(i: Nat, p: Nat) -> Real: ...
def td(i: Nat, j: Nat, a: Nat, b: Nat) -> Real: ...
assert all(tI(trin(i, j)) == i and tJ(trin(i, j)) == j for i in range(nU) for j in range(i + 1))
@table(9 + nV, nU)
def SC(i: Nat, p: Nat) -> Real:
    return sum(SS(oU + p, oU + q) * Cu(i, q) for q in range(nU))
@table(9 + nV, 9 + nV)
def Wg(i: Nat, j: Nat) -> Real:
    return sum(Cu(j, p) * SC(i, p) for p in range(nU)) - sum(Wg(k, j) * Wg(k, i) / Wg(k, k) for k in range(i))
assert all(0 < Wg(i, i) for i in range(9 + nV))
@table(9 + nV, nU)
def Uo(i: Nat, p: Nat) -> Real:
    return (Cu(i, p) - sum(Wg(k, i) / sqrt(Wg(k, k)) * Uo(k, p) for k in range(i))) / sqrt(Wg(i, i))
def sco(s: Real, d: Real) -> Real:
    r = sqrt(d)
    return erf(sqrt(1 / s) * r) / r if 1 < d * 10000000000000000 else 2 * sqrt(1 / s) / sqrt(pi) * boys(0, 1 / s * d)
def erf4(i: Nat, j: Nat, k: Nat, l: Nat) -> Real:
    return SS(i, j) * SS(k, l) * sco(Ps(i, j) + Ps(k, l), d4(i, j, k, l))
@table(tU, tU)
def Ert(t: Nat, u: Nat) -> Real:
    return 0 if t < u else erf4(oU + tI(t), oU + tJ(t), oU + tI(u), oU + tJ(u))
def era(i: Nat, j: Nat, k: Nat, l: Nat) -> Real:
    return Ert(max(syi(i, j), syi(k, l)), min(syi(i, j), syi(k, l)))
def att(A: Nat, i: Nat, j: Nat) -> Real:
    return SS(i, j) * sco(Ps(i, j), dsq(PP(i, j, 0) - cen(A, 0), PP(i, j, 1) - cen(A, 1), PP(i, j, 2) - cen(A, 2)))
@table(nU, nU)
def hao(p: Nat, q: Nat) -> Real:
    return -L2(oU + q, oU + p) / 2 - (8 * att(0, oU + p, oU + q) + (8 * att(1, oU + p, oU + q) + (att(2, oU + p, oU + q) + att(5, oU + p, oU + q))))
@table(9 + nV, nU)
def hha(b: Nat, p: Nat) -> Real:
    return sum(hao(p, q) * Uo(b, q) for q in range(nU))
def hmo(a: Nat, b: Nat) -> Real:
    return sum(Uo(a, p) * hha(b, p) for p in range(nU))
@table(nU, nU, nU, 9)
def X1t(r: Nat, s: Nat, q: Nat, i: Nat) -> Real:
    return 0 if r < s else sum(Uo(i, p) * era(p, q, r, s) for p in range(nU))
def X1(i: Nat, q: Nat, r: Nat, s: Nat) -> Real:
    return X1t(max(r, s), min(r, s), q, i)
@table(9, 9, nU, nU)
def J2(i: Nat, k: Nat, r: Nat, s: Nat) -> Real:
    return sum(Uo(k, q) * X1(i, q, r, s) for q in range(nU))
@table(9, 9, 9 + nV, nU)
def J3(i: Nat, k: Nat, a: Nat, s: Nat) -> Real:
    return sum(Uo(a, r) * J2(i, k, r, s) for r in range(nU))
@table(9, 9, 9 + nV, 9 + nV)
def Jm(i: Nat, k: Nat, a: Nat, b: Nat) -> Real:
    return sum(Uo(b, s) * J3(i, k, a, s) for s in range(nU))
@table(9, 9, nU, nU)
def K2(i: Nat, k: Nat, q: Nat, s: Nat) -> Real:
    return sum(Uo(k, r) * X1(i, q, r, s) for r in range(nU))
@table(9, 9, 9 + nV, nU)
def K3(i: Nat, k: Nat, a: Nat, s: Nat) -> Real:
    return sum(Uo(a, q) * K2(i, k, q, s) for q in range(nU))
@table(9, 9 + nV, 9, 9 + nV)
def Km(i: Nat, a: Nat, k: Nat, b: Nat) -> Real:
    return sum(Uo(b, s) * K3(i, k, a, s) for s in range(nU))
@table(9 + nV, 9 + nV)
def fo(p: Nat, q: Nat) -> Real:
    return hmo(p, q) + sum(2 * Jm(k, k, p, q) - Km(k, p, k, q) for k in range(9))
@table(9, 9, nV, nV)
def tt(i: Nat, j: Nat, a: Nat, b: Nat) -> Real:
    return td(i, j, a, b) + td(j, i, b, a)
@table(9, 9, nV, nV)
def tau(i: Nat, j: Nat, a: Nat, b: Nat) -> Real:
    return 8 * tt(i, j, a, b) - 4 * tt(i, j, b, a)
@table(9, 9, nU, nV)
def th(i: Nat, j: Nat, q: Nat, a: Nat) -> Real:
    return sum(tt(i, j, a, b) * Uo(9 + b, q) for b in range(nV))
@table(9, 9, nU, nU)
def ta(i: Nat, j: Nat, p: Nat, q: Nat) -> Real:
    return sum(Uo(9 + a, p) * th(i, j, q, a) for a in range(nV))
@table(tU, 45)
def tpl(t: Nat, e: Nat) -> Real:
    return ta(tI(e), tJ(e), tI(t), tJ(t)) + ta(tI(e), tJ(e), tJ(t), tI(t))
@table(tU, 45)
def tmi(t: Nat, e: Nat) -> Real:
    return ta(tI(e), tJ(e), tI(t), tJ(t)) - ta(tI(e), tJ(e), tJ(t), tI(t))
def lrow(t: Nat) -> Real:
    @table(45)
    def P(e: Nat) -> Real:
        return 8 * hw(tI(e), tJ(e)) * tpl(t, e)
    @table(45)
    def Q(e: Nat) -> Real:
        return 24 * hw(tI(e), tJ(e)) * tmi(t, e)
    def f(u: Nat) -> Real:
        x = era(tI(t), tI(u), tJ(t), tJ(u))
        y = era(tI(t), tJ(u), tJ(t), tI(u))
        return (x + y) * sum(P(e) * tpl(u, e) for e in range(45)) + (x - y) * sum(Q(e) * tmi(u, e) for e in range(45))
    return hw(tI(t), tJ(t)) * sum(hw(t, u) * hw(tI(u), tJ(u)) * f(u) for u in range(t + 1))
lad = sum(lrow(t) for t in range(tU))
@table(9, nV, 9, nV)
def Lm(i: Nat, a: Nat, k: Nat, c: Nat) -> Real:
    return 2 * Km(i, 9 + a, k, 9 + c) - Jm(i, k, 9 + c, 9 + a)
@table(9, 9, nV, nV)
def Rs(i: Nat, j: Nat, a: Nat, b: Nat) -> Real:
    return (8 * Km(i, 9 + a, j, 9 + b) - 4 * Km(i, 9 + b, j, 9 + a) + sum(Jm(i, k, j, l) * tau(k, l, a, b) for k in range(9) for l in range(9))
        + 2 * (sum(fo(9 + c, 9 + a) * tau(i, j, c, b) for c in range(nV)) - sum(fo(i, k) * tau(k, j, a, b) for k in range(9))
        + sum(Lm(i, a, k, c) * tau(k, j, c, b) - Km(i, 9 + b, k, 9 + c) * tau(k, j, c, a) - Jm(j, k, 9 + c, 9 + a) * tau(i, k, c, b) for k in range(9) for c in range(nV))))
nrm = 1 + sum(tt(i, j, a, b) * tau(i, j, a, b) for i in range(9) for j in range(9) for a in range(nV) for b in range(nV))
UP = -151.3307
assert 9 <= nU and 0 < nrm and show(64 / sqrt(cd(0, 1)) + 8 / sqrt(cd(0, 2)) + 8 / sqrt(cd(1, 2)) + 8 / sqrt(cd(0, 5)) + 8 / sqrt(cd(1, 5)) + 1 / sqrt(cd(2, 5))
    + sum(hmo(i, i) + fo(i, i) for i in range(9))
    + (sum(tt(i, j, a, b) * Rs(i, j, a, b) for i in range(9) for j in range(9) for a in range(nV) for b in range(nV)) + lad) / nrm) < UP
```

The certificate's arrays, by value or by size: dims = [1912, 1247, 453, 26, 100, 10, 15, 677, 48, 1700, 116, 70, 453, 81, 100]; Gda: 1912 × 3; ci: 1912; ec: 1912; ecl: 1993; tI: 12880; tJ: 12880; off = [1816, 1860, 1864, 1871, 1872, 1879, 1880, 1887, 1888, 1895, 1896, 1903, 1904, 1911, 126]; cnt = [44, 4, 7, 1, 7, 1, 7, 1, 7, 1, 7, 1, 7, 1, 313]; cf: 2312; Xa: 453 × 1700; Xl: 5 × 453 × 100; Xr: 5 × 1700 × 100; rpar = [0.118, -1.6607312068216509, 0.0022554013031557607]; omc: 10; omb: 10; kkl: 15; akl: 15; qq: 4 × 4; sgl = [0.1, 1.2, 5.0, 20.0]; cA = [0.011809710566008675, 0.011854242389943138, 0.00590823643513283, 1.3099793032027266e-05, 0.008076747694397961]; msa0: 5 × 12001; Cm: 126 × 126; Fd: 26 × 26 × 8001; use: 26 × 26; dl: 100; wl: 26 × 26; Rd: 100 × 126; Ld: 100 × 26; Sq: 3 × 677 × 26 × 26; gd: 677; Zf: 5 × 48 × 453; Cu: 79 × 116; td: 9 × 9 × 70 × 70.

The calls to `show` printed:

```text
[-155.2188428554928548291914 +/- 3.26e-15]
[-155.1802173272351545868508 +/- 3.13e-15]
[-155.1773225736627712934013 +/- 3.13e-15]
[-155.0925680461981250174430 +/- 3.11e-15]
[-155.0909014572055045905197 +/- 3.11e-15]
[-155.1730959218777613772833 +/- 3.09e-15]
[-155.1718366786167015020093 +/- 3.08e-15]
[-155.2039019154089680291309 +/- 3.05e-15]
[-151.3307110394252540247484 +/- 2.62e-10]
```

## Proof

Comments that start with `-->` or `/->` are Lean's own output: what is new in the first goal and its hypotheses before the next tactic, apart from very long entries. In them, … is a subterm that hasn't changed since that goal or hypothesis was last shown.

```lean
-- Left out here: 1276 repetitive declarations (quad, quad_add, quad_sub, …, overlap_wave).
section
namespace HP
open Finset QM
section
variable {α β γ δ ε ζ : Type*} {A : Finset α} {B : Finset β} {C : Finset γ} {D : Finset δ} {E : Finset ε} {F : Finset ζ}
lemma pull1 {f : α → β → ℝ} : ∑ a ∈ A, ∑ b ∈ B, f a b = ∑ b ∈ B, ∑ a ∈ A, f a b := sum_comm
lemma pull2 {f : α → β → γ → ℝ} : ∑ a ∈ A, ∑ b ∈ B, ∑ c ∈ C, f a b c = ∑ c ∈ C, ∑ a ∈ A, ∑ b ∈ B, f a b c :=
  (sum_congr rfl fun _ _ => sum_comm).trans sum_comm
lemma pull3 {f : α → β → γ → δ → ℝ} : ∑ a ∈ A, ∑ b ∈ B, ∑ c ∈ C, ∑ d ∈ D, f a b c d = ∑ d ∈ D, ∑ a ∈ A, ∑ b ∈ B, ∑ c ∈ C, f a b c d :=
  (sum_congr rfl fun _ _ => pull2).trans sum_comm
lemma pull4 {f : α → β → γ → δ → ε → ℝ} : ∑ a ∈ A, ∑ b ∈ B, ∑ c ∈ C, ∑ d ∈ D, ∑ e ∈ E, f a b c d e = ∑ e ∈ E, ∑ a ∈ A, ∑ b ∈ B, ∑ c ∈ C, ∑ d ∈ D, f a b c d e :=
  (sum_congr rfl fun _ _ => pull3).trans sum_comm
lemma pull5 {f : α → β → γ → δ → ε → ζ → ℝ} : ∑ a ∈ A, ∑ b ∈ B, ∑ c ∈ C, ∑ d ∈ D, ∑ e ∈ E, ∑ z ∈ F, f a b c d e z = ∑ z ∈ F, ∑ a ∈ A, ∑ b ∈ B, ∑ c ∈ C, ∑ d ∈ D, ∑ e ∈ E, f a b c d e z :=
  (sum_congr rfl fun _ _ => pull4).trans sum_comm
lemma sc {f g : α → ℝ} (h : ∀ a, f a = g a) : ∑ a ∈ A, f a = ∑ a ∈ A, g a := sum_congr rfl fun a _ => h a
end
syntax "sums0" : tactic
macro_rules | `(tactic| sums0) => `(tactic| first
  | ((with_reducible apply sc); intro _; sums0)
  | ((with_reducible apply Eq.trans pull1; with_reducible apply sc); intro _; sums0)
  | ((with_reducible apply Eq.trans pull2; with_reducible apply sc); intro _; sums0)
  | ((with_reducible apply Eq.trans pull3; with_reducible apply sc); intro _; sums0)
  | ((with_reducible apply Eq.trans pull4; with_reducible apply sc); intro _; sums0)
  | ((with_reducible apply Eq.trans pull5; with_reducible apply sc); intro _; sums0)
  | ring1)
macro "sums" : tactic => `(tactic| (try simp only [Finset.mul_sum, Finset.sum_mul, Finset.sum_div]) <;> sums0)
lemma scr {n} {f g : ℕ → ℝ} (h : ∀ a < n, f a = g a) : ∑ a ∈ range n, f a = ∑ a ∈ range n, g a := sum_congr rfl fun a ha => h a (mem_range.1 ha)
lemma slr {n} {f g : ℕ → ℝ} (h : ∀ a < n, f a ≤ g a) : ∑ a ∈ range n, f a ≤ ∑ a ∈ range n, g a := sum_le_sum fun a ha => h a (mem_range.1 ha)
lemma sum2 (f : ℕ → ℝ) : ∑ s ∈ range 2, f s = f 0 + f 1 := by simp [sum_range_succ]
lemma sum3 (f : ℕ → ℝ) : ∑ s ∈ range 3, f s = f 0 + f 1 + f 2 := by simp [sum_range_succ]
lemma sum_tri (n) (f : ℕ → ℕ → ℝ) : ∑ i ∈ range n, ∑ j ∈ range n, f i j =
    ∑ i ∈ range n, ∑ j ∈ range (i+1), (if i = j then 1/2 else 1) * (f i j + f j i) := by
  induction n with
  | zero => simp
  | succ n ih =>
    conv_rhs => rw [sum_range_succ, ← ih, sum_range_succ]
    rw [scr (n:=n) (f := fun j => (if n = j then 1/2 else 1) * (f n j + f j n)) (g := fun j => f n j + f j n) fun j h => by simp [h.ne']]
    simp [sum_range_succ, sum_add_distrib]; ring
lemma sum_cut {m n} (h : m ≤ n) (f : ℕ → ℝ) : ∑ i ∈ range n, (if i < m then f i else 0) = ∑ i ∈ range m, f i := by
  rw [← sum_filter]; congr 1; ext i; simp; omega
lemma symt {f g : ℕ → ℕ → ℝ} (h : ∀ i j, f i j = g i j) (s : ∀ i j, g i j = g j i) (i j : ℕ) :
    (if max i j < min i j then 0 else f (max i j) (min i j)) = g i j := by
  rw [if_neg (by omega), h]; /-> ⊢ g (max i j) (min i j) = g i j -/ rcases le_total i j with k | k <;> simp [k, s j i]
lemma conj (k n m) (A C D : ℕ → ℕ → ℝ) (x : ℕ → ℝ) :
    quad k (fun a b => ∑ i ∈ range n, C a i * ∑ j ∈ range m, A i j * D b j) x =
    ∑ i ∈ range n, ∑ j ∈ range m, (∑ a ∈ range k, x a * C a i) * A i j * ∑ a ∈ range k, x a * D a j := by
  unfold quad; /-> ⊢ ∑ i ∈ range k, ∑ j ∈ range k, x i * … i j * x j = … -/ sums
def S2 (a b : ℕ) (N g : ℕ → ℕ → ℝ) := ∑ i ∈ range a, ∑ j ∈ range b, N i j * g i j
def S4 (a b c d : ℕ) (Z g : ℕ → ℕ → ℕ → ℕ → ℝ) := ∑ i ∈ range a, ∑ j ∈ range b, ∑ k ∈ range c, ∑ l ∈ range d, Z i j k l * g i j k l
variable {a b c d : ℕ}
section
variable {X Y g : ℕ → ℕ → ℝ}
lemma S2_add : S2 a b (fun i j => X i j + Y i j) g = S2 a b X g + S2 a b Y g := by simp [S2, add_mul, sum_add_distrib]
lemma S2_sub : S2 a b (fun i j => X i j - Y i j) g = S2 a b X g - S2 a b Y g := by simp [S2, sub_mul]
lemma S2_mul (t : ℝ) : S2 a b (fun i j => t * X i j) g = t * S2 a b X g := by unfold S2; /-> ⊢ ∑ i ∈ range a, ∑ j ∈ range b, (fun i j => t * X i j) i j * g i j = t * ∑ i ∈ range a, ∑ j ∈ range b, X i j * g i j -/ sums
lemma S2_sum (n) (X : ℕ → ℕ → ℕ → ℝ) : S2 a b (fun i j => ∑ x ∈ range n, X x i j) g = ∑ x ∈ range n, S2 a b (X x) g := by unfold S2; /-> ⊢ ∑ i ∈ range a, ∑ j ∈ range b, (fun i j => ∑ x ∈ range n, X x i j) i j * g i j = ∑ x ∈ range n, ∑ i ∈ range a, ∑ j ∈ range b, X x i j * g i j -/ sums
end
variable {X Y g : ℕ → ℕ → ℕ → ℕ → ℝ}
lemma S4_add : S4 a b c d (fun i j k l => X i j k l + Y i j k l) g = S4 a b c d X g + S4 a b c d Y g := by simp [S4, add_mul, sum_add_distrib]
lemma S4_sub : S4 a b c d (fun i j k l => X i j k l - Y i j k l) g = S4 a b c d X g - S4 a b c d Y g := by simp [S4, sub_mul]
lemma S4_mul (t : ℝ) : S4 a b c d (fun i j k l => t * X i j k l) g = t * S4 a b c d X g := by unfold S4; /-> ⊢ ∑ i ∈ range a, ∑ j ∈ range b, ∑ k ∈ range c, ∑ l ∈ range d, (fun i j k l => t * X i j k l) i j k l * g i j k l = t * ∑ i ∈ range a, ∑ j ∈ range b, ∑ k ∈ range c, ∑ l ∈ range d, X i j k l * g i j k l -/ sums
lemma S4_sum (n) (X : ℕ → ℕ → ℕ → ℕ → ℕ → ℝ) : S4 a b c d (fun i j k l => ∑ x ∈ range n, X x i j k l) g = ∑ x ∈ range n, S4 a b c d (X x) g := by
  simp only [S4, sum_mul]; /-> ⊢ ∑ x ∈ range a, ∑ x_1 ∈ range b, ∑ x_2 ∈ range c, ∑ x_3 ∈ range d, ∑ i ∈ range n, X i x x_1 x_2 x_3 * g x x_1 x_2 x_3 = ∑ x ∈ range n, ∑ i ∈ range a, ∑ j ∈ range b, ∑ k ∈ range c, ∑ l ∈ range d, X x i j k l * g i j k l -/ exact pull4
end HP
end

-- Module Gs
section
noncomputable section
namespace HP
open Finset QM Numerics Real
def ga (a : ℝ) (A x : Space) : ℝ := exp (-a * ‖x - A‖ ^ 2)
def vec (f : ℕ → ℝ) : Space := !₂[f 0, f 1, f 2]
@[simp] lemma vec_ap (f) (k : Fin 3) : vec f k = f k := by fin_cases k <;> rfl
lemma nsq (x : Space) : ‖x‖^2 = x 0^2 + x 1^2 + x 2^2 := by simp [EuclideanSpace.norm_sq_eq, Fin.sum_univ_three]
lemma dv (f g) : ‖vec f - vec g‖^2 = dsq (f 0 - g 0) (f 1 - g 1) (f 2 - g 2) := by rw [nsq]; simp [dsq, sq]
def G (i : ℕ) : Space → ℝ := ga (ex i) (vec (po i))
lemma exp0 (i) : 0 < ex i := exp_pos _
lemma exp2 (i j) : 0 < ex i + ex j := add_pos (exp0 i) (exp0 j)
lemma gag (a A) : ga a A = gto a A 0 := by ext; /-> ⊢ ga a A x✝ = gto a A 0 x✝ -/ simp [ga, gto]
lemma gah (a A x) : ga a A x = hermiteGauss a 0 (A - x) := by rw [hermiteGauss_zero, norm_sub_rev]; rfl
@[fun_prop] lemma Gt (i) : Trial (G i) := by have := exp0 i; rw [G, gag]; /-> this : 0 < ex i  ⊢ Trial (gto (ex i) (vec (po i)) 0) -/ fun_prop (disch := assumption)
@[fun_prop] lemma Gr (i) : Rapid (G i) := (Gt i).rapid
@[fun_prop] lemma Gc (i) : ContDiff ℝ (⊤:ℕ∞) (G i) := by rw [G, gag]; /-> ⊢ ContDiff ℝ (↑⊤) (gto (ex i) (vec (po i)) 0) -/ fun_prop
@[fun_prop] lemma Gdf (i) : Differentiable ℝ (G i) := (Gc i).differentiable (by simp)
@[fun_prop] lemma Glt (i) : Trial (lap (G i)) := by have := exp0 i; rw [G, gag]; /-> this : 0 < ex i  ⊢ Trial (lap (gto (ex i) (vec (po i)) 0)) -/ fun_prop (disch := assumption)
@[fun_prop] lemma Gpt (i k) : Trial (pd (unit k) (G i)) := by have := exp0 i; rw [G, gag]; /-> this : 0 < ex i  ⊢ Trial (pd (unit k) (gto (ex i) (vec (po i)) 0)) -/ fun_prop (disch := assumption)
lemma GG (i j x) : G i x * G j x = PK i j * ga (ex i + ex j) (vec (PP i j)) x := by
  have := exp2 i j
  --> this : 0 < ex i + ex j
  simp only [G, ga, PK, ← exp_add, nsq, dd, dsq]; congr 1; simp [PP]; field_simp; ring
lemma gk_eq {p b : ℝ} (hp : 0 < p) (hb : 0 ≤ b) (d) : √(π / (p+b))^3 * exp (-(p*b/(p+b)) * d) = √(π/p)^3 * gk b (1/p) d := by
  have : π/(p+b) = π/p * (1/(1+b*(1/p))) := by field_simp
  rw [this, sqrt_mul (by positivity), mul_pow, pow_succ (√(1/_)), sq_sqrt (by positivity), mul_assoc]
  --> ⊢ √(π / p) ^ 3 * (1 / (1 + b * (1 / p)) * √(1 / (1 + b * (1 / p))) * rexp (-(p * b / (p + b)) * d)) = √(π / p) ^ 3 * gk b (1 / p) d
  simp only [gk]; congr 3; /-> ⊢ -(p * b / (p + b)) * d = -(b * (1 / (1 + b * (1 / p))) * d) -/ field_simp
lemma gg {p b : ℝ} (hp : 0 < p) (hb : 0 ≤ b) (P C) : ∫ x, ga b C x * ga p P x = √(π/p)^3 * gk b (1/p) (‖P-C‖^2) := by
  simp only [gah p]; unfold ga; /-> ⊢ ∫ (x : Space), rexp (-b * ‖x - C‖ ^ 2) * hermiteGauss p 0 (P - x) = √(π / p) ^ 3 * gk b (1 / p) (‖P - C‖ ^ 2) -/ rw [hermiteGauss_gaussian hp hb, hermiteGauss_zero, gk_eq hp hb]
lemma gGG {b} (hb : 0 ≤ b) (C i j) : ∫ x, ga b C x * (G i x * G j x) = SS i j * gk b (Ps i j) (‖vec (PP i j)-C‖^2) := by
  simp only [GG, mul_left_comm _ (PK i j), integral_const_mul, gg (exp2 i j) hb, SS, Ps, mul_assoc]
lemma SS_eq (i j) : ∫ x, G i x * G j x = SS i j := by simpa [ga, gk] using gGG le_rfl 0 i j
lemma SSc (i j) : SS i j = SS j i := by simp only [← SS_eq, mul_comm]
lemma I3_eq (i j k) : ∫ x, G k x * (G i x * G j x) = I3 i j k := by rw [I3, d3, ← dv]; /-> ⊢ ∫ (x : Space), G k x * (G i x * G j x) = SS i j * gk (ex k) (Ps i j) (‖vec (PP i j) - vec (po k)‖ ^ 2) -/ exact gGG (exp0 k).le ..
lemma I4_eq (i j k l) : ∫ x, G k x * G l x * (G i x * G j x) = PK k l * (SS i j * gk (ex k + ex l) (Ps i j) (d4 i j k l)) := by
  simp only [GG k l, mul_assoc, integral_const_mul, gGG (exp2 k l).le, dv, d4]
lemma q0 (p x) : qm_gauss_derivative 0 p x = 1 := by rw [qm_gauss_derivative]; simp
lemma q1 (p x) : qm_gauss_derivative 1 p x = -2*p*x := by rw [qm_gauss_derivative]; simp
lemma q2 (p x) : qm_gauss_derivative 2 p x = 4*p^2*x^2-2*p := by rw [qm_gauss_derivative]; simp [q0, q1]; ring
lemma q3 (p x) : qm_gauss_derivative 3 p x = -8*p^3*x^3+12*p^2*x := by rw [qm_gauss_derivative]; simp [q2, q1]; /-> ⊢ -(2 * p * (x * (4 * p ^ 2 * x ^ 2 - 2 * p) + -(2 * (2 * p * x)))) = -(8 * p ^ 3 * x ^ 3) + 12 * p ^ 2 * x -/ ring
lemma q4 (p x) : qm_gauss_derivative 4 p x = 16*p^4*x^4-48*p^3*x^2+12*p^2 := by rw [qm_gauss_derivative]; simp [q2, q3]; ring
lemma lapG (i x) : lap (G i) x = ∑ k : Fin 3, hermiteGauss (ex i) (Pi.single k 2) (vec (po i) - x) := by
  rw [G, gag, lap_gto]; refine sc fun k => ?_
  --> k : Fin 3
  --> ⊢ ↑(0 k) * (↑(0 k) - 1) * gto (ex i) (vec (po i)) (Function.update 0 k (0 k - 2)) x - 2 * ex i * (2 * ↑(0 k) + 1) * gto (ex i) (vec (po i)) 0 x + 4 * ex i ^ 2 * gto (ex i) (vec (po i)) (Function.update 0 k (0 k + 2)) x = …
  simp only [gto, hermiteGauss, norm_sub_rev x, Fin.prod_univ_three]
  fin_cases k <;> simp [q0, q2] <;> ring
lemma lgg {p} (hp : 0 < p) (P k) : ∫ x, lap (G k) x * ga p P x = √(π / (p+ex k))^3 * exp (-(p*ex k/(p+ex k)) * ‖P - vec (po k)‖^2) * ((p*ex k/(p+ex k)) * (4*(p*ex k/(p+ex k))*‖P - vec (po k)‖^2-6)) := by
  have := exp0 k
  --> this : 0 < ex k
  simp only [mul_comm (lap _ _)]; simp only [lapG, gah, mul_sum]
  --> ⊢ ∫ (x : Space), ∑ i, hermiteGauss p 0 (P - x) * hermiteGauss (ex k) (Pi.single i 2) (vec (po k) - x) = …
  rw [integral_finsetSum _ (fun _ _ => by fun_prop (disch := assumption))]
  --> ⊢ ∑ i, ∫ (a : Space), hermiteGauss p 0 (P - a) * hermiteGauss (ex k) (Pi.single i 2) (vec (po k) - a) = …
  simp only [hermiteGauss_overlap hp this.le]
  --> ⊢ ∑ x, (-1) ^ (Pi.single x 2 0 + Pi.single x 2 1 + Pi.single x 2 2) * √(π / (p + ex k)) ^ 3 * hermiteGauss (p * ex k / (p + ex k)) (0 + Pi.single x 2) (P - vec (po k)) = …
  generalize p*ex k/(p+ex k) = m; generalize P - _ = X
  --> m : ℝ;  X : Space
  --> ⊢ ∑ x, … * hermiteGauss m (0 + Pi.single x 2) X = √(π / (p + ex k)) ^ 3 * rexp (-m * ‖X‖ ^ 2) * (m * (4 * m * ‖X‖ ^ 2 - 6))
  simp [Fin.sum_univ_three, hermiteGauss, Fin.prod_univ_three, q0, q2, nsq]; ring
lemma L2_eq (i j) : ∫ x, lap (G j) x * G i x = L2 i j := by
  refine (lgg (exp0 i) _ j).trans ?_; simp only [L2, SS, PK, dv, dd]; ring
lemma L3_eq (i j k) : ∫ x, lap (G k) x * (G i x * G j x) = L3 i j k := by
  have a := exp2 i j; have b := exp0 k
  --> a : 0 < ex i + ex j;  b : 0 < ex k
  simp only [GG, mul_left_comm _ (PK i j), integral_const_mul, lgg a, gk_eq a b.le, L3, SS, Ps, dv, d3]
  field_simp
lemma LL_eq (i j) : ∫ x, lap (G i) x * lap (G j) x = LL i j := by
  have a := exp0 i; have b := exp0 j
  --> a : 0 < ex i;  b : 0 < ex j
  have h (l m) : Integrable fun x => hermiteGauss (ex i) l (vec (po i) - x) * hermiteGauss (ex j) m (vec (po j) - x) := by fun_prop (disch := assumption)
  simp only [lapG, sum_mul_sum]
  --> ⊢ ∫ (x : Space), ∑ i_1, ∑ j_1, hermiteGauss (ex i) (Pi.single i_1 2) (vec (po i) - x) * hermiteGauss (ex j) (Pi.single j_1 2) (vec (po j) - x) = LL i j
  rw [integral_finsetSum _ (fun _ _ => integrable_finsetSum _ fun _ _ => h _ _)]
  --> ⊢ ∑ i_1, ∫ (a : Space), ∑ i_2, hermiteGauss (ex i) (Pi.single i_1 2) (vec (po i) - a) * hermiteGauss (ex j) (Pi.single i_2 2) (vec (po j) - a) = LL i j
  simp only [integral_finsetSum _ (fun _ _ => h _ _), hermiteGauss_overlap a b.le, LL, SS, PK, dd, ← dv]
  generalize ex i*ex j/(ex i+ex j) = m; generalize vec (po i) - _ = X
  --> m : ℝ;  X : Space
  --> ⊢ ∑ x, ∑ x_1, (-1) ^ (Pi.single x_1 2 0 + Pi.single x_1 2 1 + Pi.single x_1 2 2) * √(π / (ex i + ex j)) ^ 3 * hermiteGauss m (Pi.single x 2 + Pi.single x_1 2) X = rexp (-m * ‖X‖ ^ 2) * √(π / (ex i + ex j)) ^ 3 * m ^ 2 * (60 - 80 * m * ‖X‖ ^ 2 + 16 * m ^ 2 * (‖X‖ ^ 2) ^ 2)
  simp [Fin.sum_univ_three, hermiteGauss, Fin.prod_univ_three, q0, q2, q4, nsq]; ring
@[fun_prop] lemma gaw {b} (hb : 0 ≤ b) (A) : Slow (ga b A) := .of_bounded (by unfold ga; fun_prop) 1 fun x => by
  rw [ga, abs_exp, exp_le_one_iff]; nlinarith [sq_nonneg ‖x-A‖]
lemma two_eq {K : Space → ℝ} (hK : Weight K) (i j k l) : ∫ x, ∫ y, G i x * G j x * (G k y * G l y) * K (x-y) =
    PK i j * PK k l * (√(π / (ex i + ex j + (ex k + ex l))) ^ 3 * ∫ x, K (x - vec (PP k l)) * ga (1/(Ps i j + Ps k l)) (vec (PP i j)) x) := by
  have a := exp2 i j; have b := exp2 k l
  --> a : 0 < ex i + ex j;  b : 0 < ex k + ex l
  have e : 1/(Ps i j + Ps k l) = (ex i + ex j)*(ex k + ex l)/(ex i + ex j + (ex k + ex l)) := by unfold Ps; field_simp; /-> ⊢ ex i + ex j + (ex k + ex l) = ex k + ex l + (ex i + ex j) -/ ring
  have := hermiteGauss_interaction (l := 0) (m := 0) (P := vec (PP i j)) (Q := vec (PP k l)) a b hK
  --> this : ∫ (x : Space) (y : Space), hermiteGauss (ex i + ex j) 0 (vec (PP i j) - x) * hermiteGauss (ex k + ex l) 0 (vec (PP k l) - y) * K (x - y) = (-1) ^ (0 0 + 0 1 + 0 2) * √(π / (ex i + ex j + (ex k + ex l))) ^ 3 * ∫ (x : Space), K (x - vec (PP k l)) * hermiteGauss ((ex i + ex j) * (ex k + ex l) / (ex i + ex j + (ex k + ex l))) (0 + 0) (vec (PP i j) - x)
  simp only [add_zero, Pi.zero_apply, pow_zero, one_mul, ← gah] at this
  --> this : ∫ (x : Space) (y : Space), ga (ex i + ex j) (vec (PP i j)) x * ga (ex k + ex l) (vec (PP k l)) y * K (x - y) = … * ∫ (x : Space), K (x - vec (PP k l)) * ga … (vec (PP i j)) x
  rw [e, ← this]; simp only [GG, ← integral_const_mul]; congr; ext; congr; ext; /-> x✝¹ x✝ : Space  ⊢ PK i j * ga (ex i + ex j) (vec (PP i j)) x✝¹ * (PK k l * ga (ex k + ex l) (vec (PP k l)) x✝) * K (x✝¹ - x✝) = PK i j * PK k l * (ga (ex i + ex j) (vec (PP i j)) x✝¹ * ga (ex k + ex l) (vec (PP k l)) x✝ * K (x✝¹ - x✝)) -/ ring
lemma Ps0 (i j) : 0 < Ps i j := one_div_pos.2 (exp2 i j)
lemma two_n (i j k l) : PK i j * PK k l * (√(π / (ex i + ex j + (ex k + ex l))) * √(π/(1/(Ps i j + Ps k l))))^3 = SS i j * SS k l := by
  have a := exp2 i j; have b := exp2 k l
  --> a : 0 < ex i + ex j;  b : 0 < ex k + ex l
  have : π / (ex i + ex j + (ex k + ex l)) * (π/(1/(Ps i j + Ps k l))) = π/(ex i + ex j) * (π/(ex k + ex l)) := by unfold Ps; field_simp; /-> ⊢ ex k + ex l + (ex i + ex j) = ex i + ex j + (ex k + ex l) -/ ring
  rw [← sqrt_mul (by positivity), this, sqrt_mul (by positivity), SS, SS]; /-> ⊢ PK i j * PK k l * (√(π / (ex i + ex j)) * √(π / (ex k + ex l))) ^ 3 = PK i j * √(π / (ex i + ex j)) ^ 3 * (PK k l * √(π / (ex k + ex l)) ^ 3) -/ ring
lemma two_g {b} (hb : 0 ≤ b) (i j k l) : ∫ x, ∫ y, G i x * G j x * (G k y * G l y) * ga b 0 (x-y) = SS i j * SS k l * gk b (Ps i j + Ps k l) (d4 i j k l) := by
  have := gaw hb 0
  --> this : Slow (ga b 0)
  have e (x C) : ga b 0 (x - C) = ga b C x := by simp [ga]
  rw [two_eq (by fun_prop), ← two_n]; simp only [e]
  --> ⊢ PK i j * PK k l * (√(π / (ex i + ex j + (ex k + ex l))) ^ 3 * ∫ (x : Space), ga b (vec (PP k l)) x * ga (1 / (Ps i j + Ps k l)) (vec (PP i j)) x) = PK i j * PK k l * (√(π / (ex i + ex j + (ex k + ex l))) * √(π / (1 / (Ps i j + Ps k l)))) ^ 3 * gk b (Ps i j + Ps k l) (d4 i j k l)
  rw [gg (one_div_pos.2 (add_pos (Ps0 _ _) (Ps0 _ _))) hb, one_div_one_div, dv, d4]; /-> ⊢ PK i j * PK k l * (… * (√(π / (1 / (Ps i j + Ps k l))) ^ 3 * gk b (Ps i j + Ps k l) (dsq (PP i j 0 - PP k l 0) (PP i j 1 - PP k l 1) (PP i j 2 - PP k l 2)))) = … * gk b (Ps i j + Ps k l) (dsq (PP i j 0 - PP k l 0) (PP i j 1 - PP k l 1) (PP i j 2 - PP k l 2)) -/ ring
def dot (f g : Space → ℝ) (x : Space) := ∑ k, pd (unit k) f x * pd (unit k) g x
@[fun_prop] lemma dotr {f g} (hf : Trial f) (hg : Trial g) : Rapid (dot f g) := by unfold dot; /-> ⊢ Rapid fun x => ∑ k, pd (unit k) f x * pd (unit k) g x -/ fun_prop
lemma grn (i) {u} (hu : Trial u) : ∫ x, dot (G i) u x = -∫ x, lap (G i) x * u x := by
  simp only [dot, lap, sum_mul]
  --> ⊢ ∫ (x : Space), ∑ k, pd (unit k) (G i) x * pd (unit k) u x = -∫ (x : Space), ∑ i_1, pd (unit i_1) (pd (unit i_1) (G i)) x * u x
  rw [integral_finsetSum _ (fun _ _ => by fun_prop), integral_finsetSum _ (fun _ _ => by fun_prop), ← sum_neg_distrib]
  --> ⊢ ∑ i_1, ∫ (a : Space), pd (unit i_1) (G i) a * pd (unit i_1) u a = ∑ x, -∫ (a : Space), pd (unit x) (pd (unit x) (G i)) a * u a
  exact sc fun k => by_parts (by fun_prop) hu _
lemma W3_eq (i j k) : ∫ x, G k x * dot (G i) (G j) x = (L3 i j k - L3 k j i - L3 k i j)/2 := by
  have h (i j k) : L3 i j k = -((∫ x, G j x * dot (G k) (G i) x) + ∫ x, G i x * dot (G k) (G j) x) := by
    rw [← L3_eq, ← neg_eq_iff_eq_neg, ← grn k (by fun_prop), ← integral_add (by fun_prop) (by fun_prop)]
    --> ⊢ ∫ (x : Space), dot (G k) (fun x => G i x * G j x) x = ∫ (a : Space), G j a * dot (G k) (G i) a + G i a * dot (G k) (G j) a
    congr; ext x; simp only [dot, pd_mul (Gdf i x) (Gdf j x), Fin.sum_univ_three]; /-> x : Space  ⊢ (long) -/ ring
  have c (i j) : dot (G i) (G j) = dot (G j) (G i) := by ext; /-> x✝ : Space  ⊢ dot (G i) (G j) x✝ = dot (G j) (G i) x✝ -/ simp [dot, mul_comm]
  rw [h, h, h, c k i, c k j, c j i]; /-> ⊢ … = (-((∫ (x : Space), G j x * dot (G i) (G k) x) + ∫ (x : Space), G i x * dot (G j) (G k) x) - -((∫ (x : Space), G j x * dot (G i) (G k) x) + ∫ (x : Space), G k x * dot (G i) (G j) x) - -((∫ (x : Space), G i x * dot (G j) (G k) x) + ∫ (x : Space), G k x * dot (G i) (G j) x)) / 2 -/ ring
lemma isumc (n) (c : ℕ → ℝ) (f : ℕ → Space → ℝ) (h : ∀ i, Integrable (f i)) {F : Space → ℝ} (e : ∀ x, F x = ∑ i ∈ range n, c i * f i x) :
    ∫ x, F x = ∑ i ∈ range n, c i * ∫ x, f i x := by
  simp only [e]; rw [integral_finsetSum _ fun i _ => (h i).const_mul _]; /-> ⊢ ∑ i ∈ range n, ∫ (a : Space), c i * f i a ∂volume = ∑ i ∈ range n, c i * ∫ (x : Space), f i x -/ simp only [integral_const_mul]
lemma tr_succ (n) : trin (n+1) 0 = trin n 0 + (n+1) := by
  unfold trin; have : (n+1)*(n+1+1) = n*(n+1)+2*(n+1) := by ring
  --> ⊢ (n + 1) * (n + 1 + 1) / 2 + 0 = n * (n + 1) / 2 + 0 + (n + 1)
  omega
lemma sum_trin (n) (f : ℕ → ℝ) : ∑ t ∈ range (trin n 0), f t = ∑ i ∈ range n, ∑ j ∈ range (i+1), f (trin i j) := by
  induction n with
  --> ⊢ ∑ t ∈ range (trin 0 0), f t = ∑ i ∈ range 0, ∑ j ∈ range (i + 1), f (trin i j)
  | zero => simp [trin]
  --> ih : ∑ t ∈ range (trin n 0), f t = ∑ i ∈ range n, ∑ j ∈ range (i + 1), f (trin i j)
  --> ⊢ ∑ t ∈ range (trin (n + 1) 0), f t = ∑ i ∈ range (n + 1), ∑ j ∈ range (i + 1), f (trin i j)
  | succ n ih => rw [tr_succ, sum_range_add, ih, sum_range_succ _ n, sum_range_succ (fun i => ∑ j ∈ range (i+1), _), sum_range_succ]; /-> ⊢ ∑ i ∈ range n, ∑ j ∈ range (i + 1), f (trin i j) + (∑ x ∈ range n, f (trin n 0 + x) + f (trin n 0 + n)) = ∑ x ∈ range n, ∑ j ∈ range (x + 1), f (trin x j) + (∑ x ∈ range n, f (trin n x) + f (trin n n)) -/ rfl
lemma sum_hw (n) (f : ℕ → ℕ → ℝ) : ∑ i ∈ range n, ∑ j ∈ range n, f i j = ∑ i ∈ range n, ∑ j ∈ range (i+1), hw i j * (f i j + f j i) := sum_tri n f
end HP
end
end

-- Module One
section
noncomputable section
namespace HP
open Finset QM Numerics Real
def pot (z : ℕ) (x : Space) := ∑ k ∈ range (cnt z), cf (off z + k) * G (off z + k) x
@[fun_prop] lemma pott (z) : Trial (pot z) := by unfold pot; /-> ⊢ Trial fun x => ∑ k ∈ range (cnt z), cf (off z + k) * G (off z + k) x -/ fun_prop
lemma ipot (z) {f : Space → ℝ} (hf : Rapid f) : ∫ x, pot z x * f x = ∑ k ∈ range (cnt z), cf (off z + k) * ∫ x, G (off z + k) x * f x :=
  isumc _ _ _ (fun _ => by fun_prop) fun x => by unfold pot; /-> ⊢ (∑ k ∈ range (cnt z), cf (off z + k) * G (off z + k) x) * f x = ∑ i ∈ range (cnt z), cf (off z + i) * (G (off z + i) x * f x) -/ sums
lemma icg {f g : Space → ℝ} (h : ∀ x, f x = g x) : ∫ x, f x = ∫ x, g x := by simp only [h]
macro "isplit" : tactic => `(tactic| simp (disch := fun_prop) only [integral_add, integral_sub, integral_const_mul, integral_div])
lemma Vm_eq (z i j) : ∫ x, pot z x * (G i x * G j x) = Vm z i j := by rw [ipot _ (by fun_prop)]; /-> ⊢ ∑ k ∈ range (cnt z), cf (off z + k) * ∫ (x : Space), G (off z + k) x * (G i x * G j x) = Vm z i j -/ simp only [I3_eq, Vm]
lemma VL_eq (z i j) : ∫ x, pot z x * (lap (G i) x * G j x) = VL z i j := by
  rw [ipot _ (by fun_prop)]; /-> ⊢ ∑ k ∈ range (cnt z), cf (off z + k) * ∫ (x : Space), G (off z + k) x * (lap (G i) x * G j x) = VL z i j -/ simp only [mul_left_comm _ (lap _ _), L3_eq, VL]
lemma Wm_eq (z i j) : ∫ x, pot z x * dot (G i) (G j) x = Wm z i j := by rw [ipot _ (by fun_prop)]; /-> ⊢ ∑ k ∈ range (cnt z), cf (off z + k) * ∫ (x : Space), G (off z + k) x * dot (G i) (G j) x = Wm z i j -/ simp only [W3_eq, Wm]
lemma VV0 (z y i j) : ∫ x, pot z x * (pot y x * (G i x * G j x)) = ∑ k ∈ range (cnt z), ∑ l ∈ range (cnt y), cf (off z + k) * (cf (off y + l) * ∫ x, G (off z + k) x * G (off y + l) x * (G i x * G j x)) := by
  rw [ipot _ (by fun_prop)]; refine sc fun k => ?_
  --> k : ℕ  ⊢ cf (off z + k) * ∫ (x : Space), G (off z + k) x * (pot y x * (G i x * G j x)) = …
  rw [← mul_sum]; congr 1
  --> ⊢ … = ∑ i_1 ∈ range (cnt y), cf (off y + i_1) * ∫ (x : Space), G (off z + k) x * G (off y + i_1) x * (G i x * G j x)
  exact isumc _ _ _ (fun _ => by fun_prop) fun x => by unfold pot; /-> x : Space  ⊢ G (off z + k) x * ((∑ k ∈ range (cnt y), cf (off y + k) * G (off y + k) x) * (G i x * G j x)) = ∑ i_1 ∈ range (cnt y), cf (off y + i_1) * (G (off z + k) x * G (off y + i_1) x * (G i x * G j x)) -/ sums
lemma VV_eq (z y i j) : ∫ x, pot z x * (pot y x * (G i x * G j x)) = VV z y i j := by
  rw [VV0]; simp only [I4_eq, VV, I4]; /-> ⊢ ∑ x ∈ range (cnt z), ∑ x_1 ∈ range (cnt y), cf (off z + x) * (cf (off y + x_1) * (PK (off z + x) (off y + x_1) * (SS i j * gk (ex (off z + x) + ex (off y + x_1)) (Ps i j) (d4 i j (off z + x) (off y + x_1))))) = SS i j * ∑ k ∈ range (cnt z), cf (off z + k) * ∑ l ∈ range (cnt y), cf (off y + l) * PK (off z + k) (off y + l) * gk (ex (off z + k) + ex (off y + l)) (Ps i j) (d4 i j (off z + k) (off y + l)) -/ sums
lemma VVs_eq (z i j) : ∫ x, pot z x * (pot z x * (G i x * G j x)) = VVs z i j := by
  rw [VV0, sum_hw]; simp only [VVs, mul_sum]; refine sc fun k => sc fun l => ?_
  --> k l : ℕ
  --> ⊢ hw k l * (cf (off z + k) * (cf (off z + l) * ∫ (x : Space), G (off z + k) x * G (off z + l) x * (G i x * G j x)) + cf (off z + l) * (cf (off z + k) * ∫ (x : Space), G (off z + l) x * G (off z + k) x * (G i x * G j x))) = SS i j * (2 * cf (off z + k) * (hw k l * I4 i j (off z + k) (off z + l)))
  simp only [mul_comm (G (off z + l) _) (G (off z + k) _)]; simp only [I4_eq, I4]; ring
def Uv (v : ℕ) (x : Space) := kap - pot 0 x - pot (4+2*v) x
def Wv (v : ℕ) (x : Space) := pot 1 x + pot (5+2*v) x
@[fun_prop] lemma Uvs (v) : Slow (Uv v) := by unfold Uv; /-> ⊢ Slow fun x => kap - pot 0 x - pot (4 + 2 * v) x -/ fun_prop
@[fun_prop] lemma Wvs (v) : Slow (Wv v) := by unfold Wv; /-> ⊢ Slow fun x => pot 1 x + pot (5 + 2 * v) x -/ fun_prop
def HG (v i : ℕ) (x : Space) := Uv v x * G i x - lap (G i) x / 2
@[fun_prop] lemma HGr (v i) : Rapid (HG v i) := by unfold HG; /-> ⊢ Rapid fun x => Uv v x * G i x - lap (G i) x / 2 -/ fun_prop
lemma Hm_eq (v i j) : ∫ x, G i x * HG v j x = Hm v i j := by
  rw [icg (g := fun x => kap * (G i x * G j x) - lap (G j) x * G i x / 2 - pot 0 x * (G i x * G j x) - pot (4+2*v) x * (G i x * G j x)) fun x => by unfold HG Uv; /-> x : Space  ⊢ G i x * ((kap - pot 0 x - pot (4 + 2 * v) x) * G j x - lap (G j) x / 2) = kap * (G i x * G j x) - lap (G j) x * G i x / 2 - pot 0 x * (G i x * G j x) - pot (4 + 2 * v) x * (G i x * G j x) -/ ring]
  --> ⊢ ∫ (x : Space), kap * (G i x * G j x) - lap (G j) x * G i x / 2 - pot 0 x * (G i x * G j x) - pot (4 + 2 * v) x * (G i x * G j x) = Hm v i j
  isplit; /-> ⊢ ((kap * ∫ (a : Space), G i a * G j a) - (∫ (a : Space), lap (G j) a * G i a) / 2 - ∫ (a : Space), pot 0 a * (G i a * G j a)) - ∫ (a : Space), pot (4 + 2 * v) a * (G i a * G j a) = Hm v i j -/ simp only [SS_eq, L2_eq, Vm_eq, Hm, H0f]
lemma HG_eq (v i) {u} (hu : Trial u) : ∫ x, u x * HG v i x = ∫ x, (dot (G i) u x / 2 + Uv v x * (G i x * u x)) := by
  rw [icg (g := fun x => Uv v x * (G i x * u x) - lap (G i) x * u x / 2) fun x => by unfold HG; /-> x : Space  ⊢ u x * (Uv v x * G i x - lap (G i) x / 2) = Uv v x * (G i x * u x) - lap (G i) x * u x / 2 -/ ring]
  --> ⊢ ∫ (x : Space), Uv v x * (G i x * u x) - lap (G i) x * u x / 2 = …
  isplit; rw [grn i hu]; /-> ⊢ (∫ (a : Space), Uv v a * (G i a * u a)) - (∫ (a : Space), lap (G i) a * u a) / 2 = (-∫ (x : Space), lap (G i) x * u x) / 2 + ∫ (a : Space), Uv v a * (G i a * u a) -/ ring
lemma dotc (f g) : dot f g = dot g f := by ext; /-> x✝ : Space  ⊢ dot f g x✝ = dot g f x✝ -/ simp [dot, mul_comm]
lemma Hmc (v i j) : Hm v i j = Hm v j i := by simp only [← Hm_eq, HG_eq _ _ (Gt _), dotc (G i), mul_comm (G i _) (G j _)]
lemma fast (i j k l) : wf (Pc (ec i) (ec j)) k l * exp (uf (Pc (ec i) (ec j)) k l * (ex k * d3 i j k + ex l * d3 i j l)) = 2 * cf k * I4 i j k l := by
  have p := exp2 k l
  --> p : 0 < ex k + ex l
  have e : d4 i j k l = -(ex k * ex l / (ex k + ex l)^2 * dd k l) + (ex k * d3 i j k + ex l * d3 i j l) / (ex k + ex l) := by
    simp only [d4, d3, dd, dsq]; generalize PP i j = P; simp only [PP]; field_simp; /-> P : ℕ → ℝ  ⊢ (long) -/ ring
  rw [show Pc (ec i) (ec j) = Ps i j from rfl]; simp only [I4, wf, uf, gk, e, mul_assoc, ← exp_add]
  generalize 1/(1 + (ex k + ex l) * Ps i j) = u
  --> u : ℝ
  --> ⊢ 2 * (cf k * (cf l * (PK k l * (u * (√u * rexp (-((ex k + ex l) * (u * -(ex k * ex l / (ex k + ex l) ^ 2 * dd k l))) + -u * (ex k * d3 i j k + ex l * d3 i j l))))))) = 2 * (cf k * (cf l * (PK k l * (u * (√u * rexp (-((ex k + ex l) * (u * (-(ex k * ex l / (ex k + ex l) ^ 2 * dd k l) + (ex k * d3 i j k + ex l * d3 i j l) / (ex k + ex l))))))))))
  congr 7; field_simp; /-> ⊢ u * (ex k * ex l * dd k l + -((ex k + ex l) * (ex k * d3 i j k + ex l * d3 i j l))) = -(u * (-(ex k * ex l * dd k l) + (ex k + ex l) * (ex k * d3 i j k + ex l * d3 i j l))) -/ ring
lemma Vf0_eq (i j) : Vf0 i j = VVs 0 i j := by simp only [Vf0, VVs, wz, u0, mul_assoc (hw _ _), fast]; /-> ⊢ SS i j * ∑ x ∈ range (cnt 0), ∑ l ∈ range (x + 1), hw x l * (2 * cf (off 0 + x) * I4 i j (off 0 + x) (off 0 + l)) = SS i j * ∑ k ∈ range (cnt 0), 2 * cf (off 0 + k) * ∑ l ∈ range (k + 1), hw k l * I4 i j (off 0 + k) (off 0 + l) -/ sums
lemma Vf1_eq (v i j) : Vf1 v i j = 2 * VV (4+2*v) 0 i j := by simp only [Vf1, VV, w1, u1, fast]; /-> ⊢ SS i j * ∑ x ∈ range (cnt (4 + 2 * v)), ∑ l ∈ range (cnt 0), 2 * cf (off (4 + 2 * v) + x) * I4 i j (off (4 + 2 * v) + x) (off 0 + l) = 2 * (SS i j * ∑ k ∈ range (cnt (4 + 2 * v)), cf (off (4 + 2 * v) + k) * ∑ l ∈ range (cnt 0), I4 i j (off (4 + 2 * v) + k) (off 0 + l)) -/ sums
lemma Af_eq (v i j) : Q0f i j + Q1f v i j = (∫ x, HG v i x * HG v j x) + 3/2*dlt*(∫ x, Wv v x * dot (G i) (G j) x) + dlt * ∫ x, G i x * HG v j x := by
    rw [icg (g := fun x => kap * (G i x * HG v j x + G j x * HG v i x - kap * (G i x * G j x)) + lap (G i) x * lap (G j) x / 4 +
      ((pot 0 x * (lap (G i) x * G j x) + pot 0 x * (lap (G j) x * G i x)) + (pot (4+2*v) x * (lap (G i) x * G j x) + pot (4+2*v) x * (lap (G j) x * G i x)))/2 +
      (pot 0 x * (pot 0 x * (G i x * G j x)) + pot (4+2*v) x * (pot (4+2*v) x * (G i x * G j x)) + 2 * (pot (4+2*v) x * (pot 0 x * (G i x * G j x))))) fun x => by unfold HG Uv; ring]
    simp only [Wv, add_mul]; isplit
    simp only [VVs_eq]; simp only [VV_eq, VL_eq, Hm_eq, SS_eq, LL_eq, Wm_eq, Q0f, Q1f, Vf0_eq, Vf1_eq, Hmc v j i]; simp only [Hm]; ring
def GS (i : ℕ) := G (oS+i)
def HS (v i : ℕ) := HG v (oS+i)
@[fun_prop] lemma GSt (i) : Trial (GS i) := Gt _
@[fun_prop] lemma GSd (i) : Differentiable ℝ (GS i) := Gdf _
lemma GSr (i) : Rapid (GS i) := Gr _
@[fun_prop] lemma HSr (v i) : Rapid (HS v i) := HGr ..
lemma HS_eq (v i) {u} (hu : Trial u) : ∫ x, u x * HS v i x = ∫ x, (dot (GS i) u x / 2 + Uv v x * (GS i x * u x)) := HG_eq _ _ hu
lemma Ht_eq (v i j) : ∫ x, G i x * HS v j x = Ht v i j := Hm_eq ..
lemma Am_eq (v i j) : Am v i j = (∫ x, HS v i x * HS v j x) + 3/2*dlt*(∫ x, Wv v x * dot (GS i) (GS j) x) + dlt * ∫ x, GS i x * HS v j x := by
  have h (i j) (h : j ≤ i) : At v i j = Q0f (oS+i) (oS+j) + Q1f v (oS+i) (oS+j) := by simp only [At, Q0t, if_neg h.not_gt]
  unfold HS GS
  --> ⊢ Am v i j = ((∫ (x : Space), HG v (oS + i) x * HG v (oS + j) x) + 3 / 2 * dlt * ∫ (x : Space), Wv v x * dot (G (oS + i)) (G (oS + j)) x) + dlt * ∫ (x : Space), G (oS + i) x * HG v (oS + j) x
  rcases le_total i j with k | k
  --> k : i ≤ j
  · rw [Am, max_eq_right k, min_eq_left k, h _ _ k, Af_eq, Hm_eq, Hm_eq, Hmc, dotc]; /-> ⊢ ((∫ (x : Space), HG v (oS + j) x * HG v (oS + i) x) + …) + dlt * Hm v (oS + i) (oS + j) = ((∫ (x : Space), HG v (oS + i) x * HG v (oS + j) x) + 3 / 2 * dlt * ∫ (x : Space), Wv v x * dot (G (oS + i)) (G (oS + j)) x) + dlt * Hm v (oS + i) (oS + j) -/ simp only [mul_comm (HG v (oS+i) _) (HG v (oS+j) _)]
  --> k : j ≤ i
  · rw [Am, max_eq_left k, min_eq_right k, h _ _ k, Af_eq]
lemma poin (i) {r} (hr : Trial r) : 2 * ex i * (∫ x, G i x * r x^2) - 2 * ex i * √(ex i/π)^3 * (∫ x, G i x * r x)^2 ≤ ∫ x, G i x * gradSq r x := by
  have h := gaussian_poincare (exp0 i) (vec (po i)) 1 hr
  --> h : (2 * ex i * ↑1 * ∫ (x : Space), rexp (-ex i * ‖x - vec (po i)‖ ^ 2) * r x ^ 2) - ∑ m ∈ shellsBelow 1, 2 * ex i * (↑1 - ↑(m 0) - ↑(m 1) - ↑(m 2)) * (∫ (x : Space), oscillatorState (fun x => ex i) (vec (po i)) m x * rexp (-(ex i / 2) * ‖x - vec (po i)‖ ^ 2) * r x) ^ 2 ≤ ∫ (x : Space), rexp (-ex i * ‖x - vec (po i)‖ ^ 2) * gradSq r x
  have e (x) : oscillatorState (fun _ => ex i) (vec (po i)) ![0,0,0] x * exp (-(ex i/2) * ‖x - vec (po i)‖^2) * r x = √(√(ex i/π))^3 * (G i x * r x) := by
    have : G i x = (∏ k, exp (-(ex i/2) * (x k - vec (po i) k)^2)) * exp (-(ex i/2) * ‖x - vec (po i)‖^2) := by
      simp only [G, ga, Fin.prod_univ_three, ← exp_add, nsq, PiLp.sub_apply]; congr 1; /-> ⊢ -ex i * ((x.ofLp 0 - (vec (po i)).ofLp 0) ^ 2 + (x.ofLp 1 - (vec (po i)).ofLp 1) ^ 2 + (x.ofLp 2 - (vec (po i)).ofLp 2) ^ 2) = -(ex i / 2) * (x.ofLp 0 - (vec (po i)).ofLp 0) ^ 2 + -(ex i / 2) * (x.ofLp 1 - (vec (po i)).ofLp 1) ^ 2 + -(ex i / 2) * (x.ofLp 2 - (vec (po i)).ofLp 2) ^ 2 + -(ex i / 2) * ((x.ofLp 0 - (vec (po i)).ofLp 0) ^ 2 + (x.ofLp 1 - (vec (po i)).ofLp 1) ^ 2 + (x.ofLp 2 - (vec (po i)).ofLp 2) ^ 2) -/ ring
    rw [this]; simp [oscillatorState, Fin.prod_univ_three, oscillatorMode]; ring
  --> e : ∀ (x : Space), oscillatorState (fun x => ex i) (vec (po i)) ![0, 0, 0] x * rexp (-(ex i / 2) * ‖x - vec (po i)‖ ^ 2) * r x = √√(ex i / π) ^ 3 * (G i x * r x)
  rw [sum_shellsBelow] at h
  --> h : … - ∑ i_1 ∈ range 1, ∑ j ∈ range (1 - i_1), ∑ k ∈ range (1 - i_1 - j), 2 * ex i * (↑1 - ↑(![i_1, j, k] 0) - ↑(![i_1, j, k] 1) - ↑(![i_1, j, k] 2)) * (∫ (x : Space), oscillatorState (fun x => ex i) (vec (po i)) ![i_1, j, k] x * … * r x) ^ 2 ≤ …
  simp only [sum_range_one, Nat.sub_zero, e, integral_const_mul] at h
  --> h : … - 2 * ex i * (↑1 - ↑(![0, 0, 0] 0) - ↑(![0, 0, 0] 1) - ↑(![0, 0, 0] 2)) * (√√(ex i / π) ^ 3 * ∫ (a : Space), G i a * r a) ^ 2 ≤ …
  rw [mul_pow, pow_right_comm, sq_sqrt (sqrt_nonneg _)] at h
  --> h : … - … * (√(ex i / π) ^ 3 * (∫ (a : Space), G i a * r a) ^ 2) ≤ …
  refine le_trans (le_of_eq ?_) h
  --> ⊢ … = (2 * ex i * ↑1 * ∫ (x : Space), rexp (-ex i * ‖x - vec (po i)‖ ^ 2) * r x ^ 2) - 2 * ex i * (↑1 - ↑(![0, 0, 0] 0) - ↑(![0, 0, 0] 1) - ↑(![0, 0, 0] 2)) * (√(ex i / π) ^ 3 * (∫ (a : Space), G i a * r a) ^ 2)
  simp [G, ga]; /-> ⊢ 2 * ex i * √(ex i / π) ^ 3 * (∫ (x : Space), rexp (-(ex i * ‖x - vec (po i)‖ ^ 2)) * r x) ^ 2 = 2 * ex i * (√(ex i / π) ^ 3 * (∫ (x : Space), rexp (-(ex i * ‖x - vec (po i)‖ ^ 2)) * r x) ^ 2) -/ ring
def qv (v : ℕ) (u : Space → ℝ) := ∫ x, ((1/2 - Wv v x) * gradSq u x + Uv v x * u x^2)
structure Base (v : ℕ) : Prop where
  fit : off 14 + cnt 14 ≤ nM
  pos : ∀ k < cnt 14, 0 ≤ cf (off 14 + k)
  w0 : ∀ x, 0 ≤ Wv v x
  kin : ∀ x, pot 14 x ≤ 1/2 - 3*Wv v x
  pt : ∀ x, 0 ≤ Uv v x + ∑ k ∈ range (cnt 14), cf (off 14 + k) * (2 * ex (off 14 + k)) * G (off 14 + k) x
@[fun_prop] lemma gsr {r} (hr : Trial r) : Rapid (gradSq r) := by unfold gradSq; fun_prop
lemma gs0 (r x) : 0 ≤ gradSq r x := by unfold gradSq; positivity
lemma Base.le {v r} (B : Base v) (hr : Trial r) : -∑ k ∈ range (cnt 14), Mw k * (∫ x, G (off 14 + k) x * r x)^2 ≤ ∫ x, ((1/2 - 3*Wv v x) * gradSq r x + Uv v x * r x^2) := by
  trans ∑ k ∈ range (cnt 14), cf (off 14 + k) * ∫ x, (G (off 14 + k) x * gradSq r x - 2 * ex (off 14 + k) * (G (off 14 + k) x * r x^2))
  --> ⊢ … ≤ ∑ k ∈ range (cnt 14), cf (off 14 + k) * ∫ (x : Space), G (off 14 + k) x * gradSq r x - 2 * ex (off 14 + k) * (G (off 14 + k) x * r x ^ 2)
  · rw [← sum_neg_distrib]; refine slr fun k hk => ?_
    --> k : ℕ;  hk : k < cnt 14  ⊢ -(Mw k * …) ≤ …
    isplit; unfold Mw; /-> ⊢ -(cf (off 14 + k) * (2 * ex (off 14 + k) * √(ex (off 14 + k) / π) ^ 3) * …) ≤ cf (off 14 + k) * ((∫ (a : Space), G (off 14 + k) a * gradSq r a) - 2 * ex (off 14 + k) * ∫ (a : Space), G (off 14 + k) a * r a ^ 2) -/ linarith [mul_le_mul_of_nonneg_left (poin (off 14 + k) hr) (B.pos k hk)]
  --> ⊢ ∑ k ∈ range (cnt 14), cf (off 14 + k) * ∫ (x : Space), G (off 14 + k) x * gradSq r x - 2 * ex (off 14 + k) * (G (off 14 + k) x * r x ^ 2) ≤ …
  rw [← isumc _ _ _ (fun _ => by fun_prop) fun _ => rfl]
  --> ⊢ ∫ (x : Space), ∑ i ∈ range (cnt 14), cf (off 14 + i) * (G (off 14 + i) x * gradSq r x - 2 * ex (off 14 + i) * (G (off 14 + i) x * r x ^ 2)) ≤ …
  refine integral_mono (by fun_prop) (by fun_prop) fun x => ?_
  --> x : Space
  --> ⊢ ∑ i ∈ range (cnt 14), cf (off 14 + i) * (G (off 14 + i) x * gradSq r x - 2 * ex (off 14 + i) * (G (off 14 + i) x * r x ^ 2)) ≤ (1 / 2 - 3 * Wv v x) * gradSq r x + Uv v x * r x ^ 2
  have a := mul_le_mul_of_nonneg_right (B.kin x) (gs0 r x)
  --> a : pot 14 x * gradSq r x ≤ (1 / 2 - 3 * Wv v x) * gradSq r x
  have b := mul_nonneg (B.pt x) (sq_nonneg (r x))
  --> b : 0 ≤ (Uv v x + ∑ k ∈ range (cnt 14), cf (off 14 + k) * (2 * ex (off 14 + k)) * G (off 14 + k) x) * r x ^ 2
  simp only [pot, add_mul, sum_mul, mul_assoc, mul_sub, sum_sub_distrib] at a b ⊢; linarith
def cb (n : ℕ) (c : ℕ → ℝ) (f : ℕ → Space → ℝ) (x : Space) := ∑ i ∈ range n, c i * f i x
@[fun_prop] lemma cbt (n c) : Trial (cb n c G) := by unfold cb; /-> ⊢ Trial fun x => ∑ i ∈ range n, c i * G i x -/ fun_prop
@[fun_prop] lemma cbr (n c v) : Rapid (cb n c (HG v)) := by unfold cb; /-> ⊢ Rapid fun x => ∑ i ∈ range n, c i * HG v i x -/ fun_prop
lemma cbd (n c w x) : pd w (cb n c G) x = ∑ i ∈ range n, c i * pd w (G i) x := by
  unfold cb; /-> ⊢ pd w (fun x => ∑ i ∈ range n, c i * G i x) x = ∑ i ∈ range n, c i * pd w (G i) x -/ simp (disch := fun_prop) only [pd_sum, pd_const_mul]
lemma cbu (n c) {u} (hu : Trial u) : ∫ x, cb n c G x * u x = ∑ i ∈ range n, c i * ∫ x, G i x * u x :=
  isumc _ _ _ (fun _ => by fun_prop) fun x => by unfold cb; /-> ⊢ (∑ i ∈ range n, c i * G i x) * u x = ∑ i ∈ range n, c i * (G i x * u x) -/ sums
lemma cb2 (n m c d) {f g : ℕ → Space → ℝ} (hf : ∀ i, Rapid (f i)) (hg : ∀ i, Rapid (g i)) : ∫ x, cb n c f x * cb m d g x = ∑ i ∈ range n, ∑ j ∈ range m, c i * (∫ x, f i x * g j x) * d j :=
  integral_sum_mul_sum _ _ _ _ fun i _ j _ => by fun_prop
@[fun_prop] lemma cbs (n c) : Trial (cb n c GS) := by unfold cb; /-> ⊢ Trial fun x => ∑ i ∈ range n, c i * GS i x -/ fun_prop
@[fun_prop] lemma cbq (n c v) : Rapid (cb n c (HS v)) := by unfold cb; /-> ⊢ Rapid fun x => ∑ i ∈ range n, c i * HS v i x -/ fun_prop
lemma cbe (n c w x) : pd w (cb n c GS) x = ∑ i ∈ range n, c i * pd w (GS i) x := by
  unfold cb; /-> ⊢ pd w (fun x => ∑ i ∈ range n, c i * GS i x) x = ∑ i ∈ range n, c i * pd w (GS i) x -/ simp (disch := fun_prop) only [pd_sum, pd_const_mul]
lemma cbv (n c) {u} (hu : Trial u) : ∫ x, cb n c GS x * u x = ∑ i ∈ range n, c i * ∫ x, GS i x * u x :=
  isumc _ _ _ (fun _ => by fun_prop) fun x => by unfold cb; /-> ⊢ (∑ i ∈ range n, c i * GS i x) * u x = ∑ i ∈ range n, c i * (GS i x * u x) -/ sums
set_option maxHeartbeats 1000000 in
lemma Base.low {v u} (B : Base v) (hu : Test u) : quad nM (Low v) (fun p => ∫ x, G p x * u x) ≤ qv v u + dlt * ∫ x, u x^2 := by
  set m := fun p => ∫ x, G p x * u x with hm
  --> ⊢ quad nM (Low v) m ≤ qv v u + dlt * ∫ (x : Space), u x ^ 2
  have ut := hu.trial
  --> ut : Trial u
  have d0 : 0 < dlt := exp_pos _
  let c (i) := ∑ a ∈ range nM, m a * Xc v a i
  let y (i) := ∑ a ∈ range nM, m a * Yc v a i
  have gr {w} (hw : Trial w) : ∫ x, w x * cb nS c (HS v) x = ∫ x, (dot (cb nS c GS) w x / 2 + Uv v x * (cb nS c GS x * w x)) := by
    rw [isumc nS c (fun i x => w x * HS v i x) (fun _ => by fun_prop) fun x => by unfold cb; /-> x : Space  ⊢ w x * ∑ i ∈ range nS, c i * HS v i x = ∑ i ∈ range nS, c i * (w x * HS v i x) -/ sums]
    --> ⊢ ∑ i ∈ range nS, c i * ∫ (x : Space), w x * HS v i x = …
    simp only [HS_eq _ _ hw]; symm
    --> ⊢ … = ∑ x ∈ range nS, c x * ∫ (x_1 : Space), dot (GS x) w x_1 / 2 + Uv v x_1 * (GS x x_1 * w x_1)
    refine isumc _ _ _ (fun _ => by fun_prop) fun x => ?_
    --> x : Space  ⊢ … = ∑ i ∈ range nS, c i * (dot (GS i) w x / 2 + Uv v x * (GS i x * w x))
    simp only [dot, cbe, cb, mul_add, sum_add_distrib]; /-> ⊢ (∑ x_1, (∑ i ∈ range nS, c i * pd (unit x_1) (GS i) x) * pd (unit x_1) w x) / 2 + Uv v x * ((∑ i ∈ range nS, c i * GS i x) * w x) = ∑ x_1 ∈ range nS, c x_1 * ((∑ k, pd (unit k) (GS x_1) x * pd (unit k) w x) / 2) + ∑ x_1 ∈ range nS, c x_1 * (Uv v x * (GS x_1 x * w x)) -/ congr 1 <;> sums
  have h1 := B.le (r := fun x => u x - cb nS c GS x) (by fun_prop)
  --> h1 : -∑ k ∈ range (cnt 14), Mw k * (∫ (x : Space), G (off 14 + k) x * (u x - cb nS c GS x)) ^ 2 ≤ ∫ (x : Space), (1 / 2 - 3 * Wv v x) * gradSq (fun x => u x - cb nS c GS x) x + Uv v x * (u x - cb nS c GS x) ^ 2
  have h2 : ∫ x, ((1/2 - 3*Wv v x) * gradSq (fun x => u x - cb nS c GS x) x + Uv v x * (u x - cb nS c GS x)^2) ≤
      qv v u - 2*(∫ x, u x * cb nS c (HS v) x) + (∫ x, cb nS c GS x * cb nS c (HS v) x) + 3/2*∫ x, Wv v x * dot (cb nS c GS) (cb nS c GS) x := by
    rw [gr ut, gr (cbs _ _), qv]
    --> ⊢ … ≤ (((∫ (x : Space), (1 / 2 - Wv v x) * gradSq u x + Uv v x * u x ^ 2) - 2 * ∫ (x : Space), dot (cb nS c GS) u x / 2 + Uv v x * (cb nS c GS x * u x)) + ∫ (x : Space), dot (cb nS c GS) (cb nS c GS) x / 2 + Uv v x * (cb nS c GS x * cb nS c GS x)) + …
    simp (disch := fun_prop) only [← integral_const_mul, ← integral_add, ← integral_sub]
    --> ⊢ … ≤ ∫ (a : Space), (1 / 2 - Wv v a) * gradSq u a + Uv v a * u a ^ 2 - 2 * (dot (cb nS c GS) u a / 2 + Uv v a * (cb nS c GS a * u a)) + (dot (cb nS c GS) (cb nS c GS) a / 2 + Uv v a * (cb nS c GS a * cb nS c GS a)) + 3 / 2 * (Wv v a * dot (cb nS c GS) (cb nS c GS) a)
    refine integral_mono (by fun_prop) (by fun_prop) fun x => ?_
    --> x : Space
    --> ⊢ … ≤ (1 / 2 - Wv v x) * gradSq u x + Uv v x * u x ^ 2 - 2 * (dot (cb nS c GS) u x / 2 + Uv v x * (cb nS c GS x * u x)) + (dot (cb nS c GS) (cb nS c GS) x / 2 + Uv v x * (cb nS c GS x * cb nS c GS x)) + 3 / 2 * (Wv v x * dot (cb nS c GS) (cb nS c GS) x)
    have p (k) := mul_nonneg (B.w0 x) (sq_nonneg (2*pd (unit k) u x - 3*pd (unit k) (cb nS c GS) x))
    --> p : ∀ (k : Fin 3), 0 ≤ Wv v x * (2 * pd (unit k) u x - 3 * pd (unit k) (cb nS c GS) x) ^ 2
    simp only [gradSq, dot, Fin.sum_univ_three, pd_sub (hu.smooth.differentiable (by simp) x) (show DifferentiableAt ℝ (cb nS c GS) x by unfold cb; /-> ⊢ DifferentiableAt ℝ (fun x => ∑ i ∈ range nS, c i * GS i x) x -/ fun_prop)]
    linarith [p 0, p 1, p 2]
  have h3 : 0 ≤ ∫ x, (dlt * (dlt * u x^2 + 2*(u x * cb nS c (HS v) x) - 2*(cb nM y G x * u x)) + cb nS c (HS v) x * cb nS c (HS v) x - 2*(cb nM y G x * cb nS c (HS v) x) + cb nM y G x * cb nM y G x) :=
    integral_nonneg fun x => (sq_nonneg (dlt*u x + cb nS c (HS v) x - cb nM y G x)).trans_eq (by ring)
  revert h3; isplit; intro h3
  --> h3 : 0 ≤ ((dlt * (((dlt * ∫ (a : Space), u a ^ 2) + 2 * ∫ (a : Space), u a * cb nS c (HS v) a) - 2 * ∫ (a : Space), cb nM y G a * u a) + ∫ (a : Space), cb nS c (HS v) a * cb nS c (HS v) a) - 2 * ∫ (a : Space), cb nM y G a * cb nS c (HS v) a) + ∫ (a : Space), cb nM y G a * cb nM y G a
  --> ⊢ quad nM (Low v) m ≤ qv v u + dlt * ∫ (a : Space), u a ^ 2
  have e1 : quad nM (Yc v) m = ∫ x, cb nM y G x * u x := by rw [cbu _ _ ut]; simp only [y, m, quad]; /-> ⊢ ∑ x ∈ range nM, ∑ x_1 ∈ range nM, (∫ (x_2 : Space), G x x_2 * u x_2) * Yc v x x_1 * ∫ (x : Space), G x_1 x * u x = ∑ x ∈ range nM, (∑ x_1 ∈ range nM, (∫ (x : Space), G x_1 x * u x) * Yc v x_1 x) * ∫ (x_1 : Space), G x x_1 * u x_1 -/ sums
  have e2 : quad nM (fun a b => ∑ k ∈ range (cnt 14), Mw k * (SX v a k * SX v b k)) m = ∑ k ∈ range (cnt 14), Mw k * (∫ x, G (off 14 + k) x * (u x - cb nS c GS x))^2 := by
    simp only [quad_sum, quad_mul, quad_outer, ← sq]; refine scr fun k hk => ?_
    --> k : ℕ;  hk : k < cnt 14  ⊢ Mw k * (∑ i ∈ range nM, SX v i k * m i) ^ 2 = …
    congr 2; simp only [SX, mul_sub, sub_mul, sum_sub_distrib]; isplit; congr 1
    --> ⊢ ∑ x ∈ range nM, ↑(if x = off 14 + k then 1 else 0) * m x = ∫ (a : Space), G (off 14 + k) a * u a
    · have := B.fit; /-> this : off 14 + cnt 14 ≤ nM -/ simp [m, show off 14 + k < nM by omega]
    --> ⊢ ∑ x ∈ range nM, (∑ j ∈ range nS, Xc v x j * SS (off 14 + k) (oS + j)) * m x = ∫ (a : Space), G (off 14 + k) a * cb nS c GS a
    · rw [icg fun x => mul_comm (G _ x) _, cbv _ _ (Gt _)]; simp only [GS, SS_eq, SSc (off 14 + k), c]; /-> ⊢ ∑ x ∈ range nM, (∑ x_1 ∈ range nS, Xc v x x_1 * SS (oS + x_1) (off 14 + k)) * m x = ∑ x ∈ range nS, (∑ a ∈ range nM, m a * Xc v a x) * SS (oS + x) (off 14 + k) -/ sums
  have e3 : quad nM (fun a b => ∑ i ∈ range nM, Yc v a i * HX v b i) m = 2*(∫ x, cb nM y G x * cb nS c (HS v) x) - ∫ x, cb nM y G x * cb nM y G x := by
    simp only [HX, mul_sub, sum_sub_distrib, mul_left_comm _ (2:ℝ), ← mul_sum, quad_sub, quad_mul, conj, cb2 _ _ _ _ Gr Gr, cb2 _ _ _ _ Gr (HSr v), SS_eq, Ht_eq, c, y]
  have e4 : quad nM (fun a b => ∑ i ∈ range nS, Xc v a i * AX v b i) m = (∫ x, cb nS c (HS v) x * cb nS c (HS v) x) + 3/2*dlt*(∫ x, Wv v x * dot (cb nS c GS) (cb nS c GS) x) + dlt * ∫ x, cb nS c GS x * cb nS c (HS v) x := by
    have : ∫ x, Wv v x * dot (cb nS c GS) (cb nS c GS) x = ∑ i ∈ range nS, ∑ j ∈ range nS, c i * c j * ∫ x, Wv v x * dot (GS i) (GS j) x := by
      rw [isumc nS c (fun i x => ∑ j ∈ range nS, c j * (Wv v x * dot (GS i) (GS j) x)) (fun _ => by fun_prop) fun x => by simp only [dot, cbe]; /-> x : Space  ⊢ Wv v x * ∑ x_1, (∑ i ∈ range nS, c i * pd (unit x_1) (GS i) x) * ∑ i ∈ range nS, c i * pd (unit x_1) (GS i) x = ∑ i ∈ range nS, c i * ∑ j ∈ range nS, c j * (Wv v x * ∑ k, pd (unit k) (GS i) x * pd (unit k) (GS j) x) -/ sums]
      --> ⊢ ∑ i ∈ range nS, c i * ∫ (x : Space), ∑ j ∈ range nS, c j * (Wv v x * dot (GS i) (GS j) x) = …
      refine sc fun i => ?_
      --> i : ℕ
      --> ⊢ c i * ∫ (x : Space), ∑ j ∈ range nS, c j * (Wv v x * dot (GS i) (GS j) x) = ∑ j ∈ range nS, c i * c j * ∫ (x : Space), Wv v x * dot (GS i) (GS j) x
      rw [isumc nS c (fun j x => Wv v x * dot (GS i) (GS j) x) (fun _ => by fun_prop) fun _ => rfl]; /-> ⊢ c i * ∑ i_1 ∈ range nS, c i_1 * ∫ (x : Space), Wv v x * dot (GS i) (GS i_1) x = … -/ sums
    simp only [AX, conj]; change ∑ i ∈ range nS, ∑ j ∈ range nS, c i * _ * c j = _
    --> ⊢ ∑ i ∈ range nS, ∑ j ∈ range nS, c i * Am v i j * c j = …
    simp only [this, cb2 _ _ _ _ GSr (HSr v), cb2 _ _ _ _ (HSr v) (HSr v), Am_eq, mul_sum, ← sum_add_distrib]; sums0
  unfold Low; simp only [quad_add, quad_sub, quad_mul]; rw [e1, e2, e3, e4, ← le_sub_iff_add_le', one_div, inv_mul_le_iff₀ d0]
  linarith [mul_le_mul_of_nonneg_left (h1.trans h2) d0.le]
end HP
end
end

-- Module Pt
def Pt.Facts : Prop :=
  (∀ «i» : ℕ, «i» < (360000 : ℕ) → ((0 : ℝ) < (Numerics.«omok» (Numerics.«mso» «i») (Numerics.«mso» («i» + (1 : ℕ)))))) ∧
  (∀ «A» : ℕ, «A» < (5 : ℕ) → (((0 : ℝ) < (Numerics.«cf» (Numerics.«wi» «A»))) ∧ (∀ «i» : ℕ, «i» < (12000 : ℕ) → ((0 : ℝ) < ((Numerics.«aok» «A» … (the rest restates the numerics in Lean)
section
noncomputable section
namespace HP
open Finset QM Numerics Real
lemma cells (g : ℕ → ℝ) (m) (h0 : g 0 = 0) (hm : g (m+1) = 0) (hg : ∀ i, 0 ≤ g i) {x} (hx : 0 < x) : ∃ i < m+1, g i ≤ x ∧ (g i < g (i+1) → x ≤ g (i+1)) := by
  by_contra! h
  --> h : ∀ i < m + 1, g i ≤ x → g i < g (i + 1) ∧ g (i + 1) < x  ⊢ False
  have : ∀ i < m+1, g i ≤ x := by
    intro i; induction i with
    --> ⊢ 0 < m + 1 → g 0 ≤ x
    | zero => intro _; /-> a✝ : 0 < m + 1 -/ linarith
    --> i : ℕ;  ih : i < m + 1 → g i ≤ x  ⊢ i + 1 < m + 1 → g (i + 1) ≤ x
    | succ i ih => exact fun k => (h i (by omega) (ih (by omega))).2.le
  linarith [(h m (by omega) (this m (by omega))).1, hg m]
lemma cell {n f P} {r R x : ℝ} (h : Minorant r n f P) (h0 : 0 ≤ r) (hx : 0 < x) (h1 : r ≤ x) (h2 : r < R → x ≤ R) :
    P r R 0 + ∑ k ∈ range n, min 0 (P r R (k+1)) ≤ f x := by
  refine le_trans ?_ (h r R x h0 le_rfl hx h1 h2)
  --> ⊢ … ≤ ∑ k ∈ range (n + 1), P r R k * (if r < R then (x ^ 2 - r ^ 2) / (R ^ 2 - r ^ 2) else 0) ^ k
  have : (if r < R then (x ^ 2 - r ^ 2) / (R ^ 2 - r ^ 2) else 0) ∈ Set.Icc (0:ℝ) 1 := by
    split_ifs with k
    --> k : r < R  ⊢ (x ^ 2 - r ^ 2) / (R ^ 2 - r ^ 2) ∈ Set.Icc 0 1
    · have := h2 k; /-> this : x ≤ R -/ exact ⟨div_nonneg (by nlinarith) (by nlinarith), div_le_one_of_le₀ (by nlinarith) (by nlinarith)⟩
    --> k : ¬r < R  ⊢ 0 ∈ Set.Icc 0 1
    · simp
  rw [sum_range_succ', pow_zero, mul_one, add_comm]; gcongr with k
  --> k : ℕ;  a✝ : k ∈ range n
  --> ⊢ min 0 (P r R (k + 1)) ≤ P r R (k + 1) * (if r < R then (x ^ 2 - r ^ 2) / (R ^ 2 - r ^ 2) else 0) ^ (k + 1)
  nlinarith [pow_nonneg this.1 (k+1), pow_le_one₀ (n := k+1) this.1 this.2, min_le_left 0 (P r R (k+1)), min_le_right 0 (P r R (k+1))]
def omg (r : ℝ) := ∑ j ∈ range nO, omc j * exp (-|omb j| * r^2)
lemma pt1 (r j) : Minorant r 2 (fun x => omc j * exp (-|omb j| * x^2)) (Pt1 j) := by
  unfold Pt1; by_cases h : omb j = 0
  --> h : omb j = 0
  --> ⊢ Minorant r 2 … fun r R k => if omb j = 0 then if k = 0 then omc j else 0 else qm_below_gaussian (omc j) |omb j| 2 r R k
  · intro _ _ _ _ _ _ _ _; /-> a✝⁴ : 0 ≤ r;  a✝³ : r ≤ r✝;  a✝² : 0 < x✝;  a✝¹ : r✝ ≤ x✝;  a✝ : r✝ < R✝ → x✝ ≤ R✝  ⊢ ∑ k ∈ range (2 + 1), (fun r R k => …) r✝ R✝ k * (if r✝ < R✝ then (x✝ ^ 2 - r✝ ^ 2) / (R✝ ^ 2 - r✝ ^ 2) else 0) ^ k ≤ (fun x => omc j * rexp (-|omb j| * x ^ 2)) x✝ -/ simp [h, sum_range_succ]
  --> h : ¬omb j = 0
  --> ⊢ Minorant r 2 … fun r R k => if omb j = 0 then if k = 0 then omc j else 0 else qm_below_gaussian (omc j) |omb j| 2 r R k
  · simp only [h, if_false]; /-> ⊢ Minorant r 2 (fun x => omc j * rexp (-|omb j| * x ^ 2)) fun r R k => qm_below_gaussian (omc j) |omb j| 2 r R k -/ exact minorant_gaussian _ (abs_nonneg _)
lemma kk0 (m) : 0 < kk m := exp_pos _
lemma ak0 (m) : 0 < ak m := exp_pos _
lemma emon {b r x : ℝ} (hb : 0 < b) (h0 : 0 ≤ r) (h : r ≤ x) : exp (-b*x^2) ≤ exp (-b*r^2) := by
  simp only [neg_mul]; gcongr
lemma om_ok (F : Pt.Facts) {x : ℝ} (hx : 0 < x) : 0 < omg x ∧ 1 / omg x ≤ 1/x - Pk x := by
  have p (i) : 0 ≤ mso i := by unfold mso msh; /-> ⊢ 0 ≤ if i = 360000 then 0 else if i = 0 then 0 else 5e-4 * rexp (5e-5 * ↑i) -/ split_ifs <;> positivity
  obtain ⟨i, hi, h1, h2⟩ := cells mso 359999 (by simp [mso, msh]) (by simp [mso]) p hx
  --> i : ℕ;  hi : i < 359999 + 1;  h1 : mso i ≤ x;  h2 : mso i < mso (i + 1) → x ≤ mso (i + 1)
  have h := F.1 i (by simpa using hi); simp only [omok, lt_min_iff] at h
  --> h : 0 < omlo (mso i) (mso (i + 1)) ∧ 0 < (if mso i < mso (i + 1) then 1 / mso (i + 1) else 0) - Pk (mso i) - 1 / omlo (mso i) (mso (i + 1))
  have l : omlo (mso i) (mso (i+1)) ≤ omg x := cell (P := Pom) (f := omg) (.sum fun j _ => pt1 _ j) (p i) hx h1 h2
  have k : Pk x ≤ Pk (mso i) := sub_le_sub_right (slr fun m _ => mul_le_mul_of_nonneg_left (emon (ak0 m) (p i) h1) (kk0 m).le) _
  have a := one_div_le_one_div_of_le h.1 l
  --> a : 1 / omg x ≤ 1 / omlo (mso i) (mso (i + 1))
  refine ⟨h.1.trans_le l, ?_⟩
  --> ⊢ 1 / omg x ≤ 1 / x - Pk x
  have b := h.2; split_ifs at b with q
  --> q : mso i < mso (i + 1);  b : 0 < 1 / mso (i + 1) - Pk (mso i) - 1 / omlo (mso i) (mso (i + 1))
  · linarith [one_div_le_one_div_of_le hx (h2 q)]
  --> q : ¬mso i < mso (i + 1);  b : 0 < 0 - Pk (mso i) - 1 / omlo (mso i) (mso (i + 1))
  · linarith [one_div_pos.2 hx]
def fit (A : ℕ) (r : ℝ) := ∑ j ∈ range (cnt (zb A)), fc A j * exp (-ex (off (zb A) + j) * r^2)
def phi (A : ℕ) (r : ℝ) := ∑ m ∈ range nK, ∑ l ∈ range (nl A), kk m * qq A l * gk (ak m) |sgl l| 0 * exp (-(ak m * (1/(1 + ak m * |sgl l|))) * r^2)
lemma at_ok (F : Pt.Facts) {A} (hA : A < 5) {x : ℝ} (hx : 0 < x) :
    ZA A * (1/x - (exp (-ex (wi A)*x^2)/x - ex (wi A)*x*exp (-ex (wi A)*x^2))) + ZA A^2/(4*cf (wi A)) * exp (-ex (wi A)*x^2) ≤ fit A x + phi A x + cA A := by
  have p (i) : 0 ≤ msa A i := by unfold msa; /-> ⊢ 0 ≤ if i = 0 ∨ i = 12000 then 0 else |msa0 A i| -/ split_ifs <;> positivity
  obtain ⟨i, hi, h1, h2⟩ := cells (msa A) 11999 (by simp [msa]) (by simp [msa]) p hx
  --> i : ℕ;  hi : i < 11999 + 1;  h1 : msa A i ≤ x;  h2 : msa A i < msa A (i + 1) → x ≤ msa A (i + 1)
  have h := (F.2.1 A hA).2 i hi
  --> h : 0 < aok A (msa A i) (msa A (i + 1)) + cA A
  have p := p i
  --> p : 0 ≤ msa A i
  generalize msa A i = r at *; generalize msa A (i+1) = R at *
  --> r : ℝ;  h1 : r ≤ x;  p : 0 ≤ r;  R : ℝ;  h2 : r < R → x ≤ R;  h : 0 < aok A r R + cA A
  have M : Minorant r 3 (fun x => fit A x + phi A x + -(ZA A^2/(4*cf (wi A))) * exp (-ex (wi A)*x^2)) (Pa A) :=
    ((Minorant.sum fun j _ => minorant_gaussian _ (exp0 _).le).add (.sum fun m _ => .sum fun l _ => minorant_gaussian _ (by have := ak0 m; positivity))).add (minorant_gaussian _ (exp0 _).le)
  have Z : 0 ≤ ZA A := by unfold ZA; /-> ⊢ 0 ≤ ↑(if A < 2 then 8 else if A = 3 then 0 else 1) -/ split_ifs <;> norm_num
  have b0 := exp0 (wi A)
  --> b0 : 0 < ex (wi A)
  simp only [aok] at h; generalize ex (wi A) = b at *
  --> b : ℝ
  --> h : 0 < (if 0 < r then Pb A r R 0 + ∑ k ∈ range 3, min 0 (Pb A r R (k + 1)) + ZA A * if r < R then rexp (-b * R ^ 2) / R - b * R * rexp (-b * r ^ 2) else -(1 / r) else if r < R then Pa A r R 0 + ∑ k ∈ range 3, min 0 (Pa A r R (k + 1)) - ZA A * (2 * b * R) else -cA A) + cA A
  --> M : Minorant r 3 (fun x => fit A x + phi A x + -(ZA A ^ 2 / (4 * cf (wi A))) * rexp (-b * x ^ 2)) (Pa A)
  --> b0 : 0 < b
  --> ⊢ ZA A * (1 / x - (rexp (-b * x ^ 2) / x - b * x * rexp (-b * x ^ 2))) + ZA A ^ 2 / (4 * cf (wi A)) * rexp (-b * x ^ 2) ≤ fit A x + phi A x + cA A
  by_cases q : 0 < r
  --> q : 0 < r
  · rw [if_pos q] at h
    --> h : 0 < (… + …) + cA A
    have c := cell (P := Pb A) (M.add (minorant_power (-ZA A) 1 q)) p hx h1 h2
    --> c : Pb A r R 0 + ∑ k ∈ range 3, min 0 (Pb A r R (k + 1)) ≤ fit A x + phi A x + -(ZA A ^ 2 / (4 * cf (wi A))) * rexp (-b * x ^ 2) + -ZA A / x ^ 1
    have : (if r < R then exp (-b*R^2)/R - b*R*exp (-b*r^2) else -(1/r)) ≤ exp (-b*x^2)/x - b*x*exp (-b*x^2) := by
      split_ifs with k
      --> k : r < R
      --> ⊢ rexp (-b * R ^ 2) / R - b * R * rexp (-b * r ^ 2) ≤ rexp (-b * x ^ 2) / x - b * x * rexp (-b * x ^ 2)
      · have k := h2 k; have := hx.trans_le k
        --> k : x ≤ R;  this : 0 < R
        exact sub_le_sub (div_le_div₀ (exp_pos _).le (emon b0 hx.le k) hx k) (mul_le_mul (by gcongr) (emon b0 p h1) (exp_pos _).le (by positivity))
      --> k : ¬r < R  ⊢ -(1 / r) ≤ rexp (-b * x ^ 2) / x - b * x * rexp (-b * x ^ 2)
      · have : b*x*exp (-b*x^2) ≤ 1/x := by rw [neg_mul, exp_neg]; have := add_one_le_exp (b*x^2); field_simp; /-> this : b * x ^ 2 + 1 ≤ rexp (b * x ^ 2)  ⊢ b * x ^ 2 ≤ rexp (b * x ^ 2) -/ linarith
        linarith [one_div_le_one_div_of_le q h1, div_pos (exp_pos (-b*x^2)) hx]
    linear_combination h + c + mul_le_mul_of_nonneg_left this Z
  --> q : ¬0 < r
  · rw [if_neg q] at h; split_ifs at h with k
    --> k : r < R;  h : 0 < Pa A r R 0 + ∑ k ∈ range 3, min 0 (Pa A r R (k + 1)) - ZA A * (2 * b * R) + cA A
    · have c := cell M p hx h1 h2
      --> c : Pa A r R 0 + ∑ k ∈ range 3, min 0 (Pa A r R (k + 1)) ≤ fit A x + phi A x + -(ZA A ^ 2 / (4 * cf (wi A))) * rexp (-b * x ^ 2)
      have a : 1/x - exp (-b*x^2)/x ≤ b*x := by rw [← sub_div, div_le_iff₀ hx]; /-> ⊢ 1 - rexp (-b * x ^ 2) ≤ b * x * x -/ linarith [add_one_le_exp (-b*x^2)]
      have e : exp (-b*x^2) ≤ 1 := by simpa using emon b0 le_rfl hx.le
      have d := mul_le_mul_of_nonneg_left e (mul_pos b0 hx).le
      --> d : b * x * rexp (-b * x ^ 2) ≤ b * x * 1
      have f := mul_le_mul_of_nonneg_left (h2 k) b0.le
      --> f : b * x ≤ b * R
      linear_combination h + c + ZA A * (a + d + 2*f)
    --> k : ¬r < R;  h : 0 < -cA A + cA A
    · linarith
lemma gsl {b : ℝ} (hb : 0 ≤ b) (R : Space) : Slow fun x => exp (-b*‖x-R‖^2) := gaw hb R
@[fun_prop] lemma fits (A) (R : Space) : Slow fun x => fit A ‖x-R‖ := by unfold fit; /-> ⊢ Slow fun x => ∑ j ∈ range (cnt (zb A)), fc A j * rexp (-ex (off (zb A) + j) * ‖x - R‖ ^ 2) -/ fun_prop (disch := exact (exp0 _).le)
@[fun_prop] lemma phis (A) (R : Space) : Slow fun x => phi A ‖x-R‖ := by
  have h (m l) : 0 < ak m * (1/(1 + ak m * |sgl l|)) := by have := ak0 m; /-> this : 0 < ak m -/ positivity
  unfold phi; /-> ⊢ Slow fun x => ∑ m ∈ range nK, ∑ l ∈ range (nl A), kk m * qq A l * gk (ak m) |sgl l| 0 * rexp (-(ak m * (1 / (1 + ak m * |sgl l|))) * ‖x - R‖ ^ 2) -/ fun_prop (disch := exact (h _ _).le)
def WA (A : ℕ) (R x : Space) := cf (wi A) * exp (-ex (wi A) * ‖x-R‖^2)
@[fun_prop] lemma WAs (A R) : Slow (WA A R) := by unfold WA; /-> ⊢ Slow fun x => cf (wi A) * rexp (-ex (wi A) * ‖x - R‖ ^ 2) -/ fun_prop (disch := exact (exp0 _).le)
lemma atom (F : Pt.Facts) {A} (hA : A < 5) (R : Space) {u} (hu : Test u) :
    0 ≤ ∫ x, (WA A R x * gradSq u x - (ZA A / ‖x-R‖ - (fit A ‖x-R‖ + phi A ‖x-R‖ + cA A)) * u x^2) := by
  have w := (F.2.1 A hA).1; have b := exp0 (wi A); have := hu.trial
  --> w : 0 < cf (wi A);  b : 0 < ex (wi A);  this : Trial u
  rw [integral_sub (by fun_prop) (by fun_prop), sub_nonneg]
  --> ⊢ ∫ (a : Space), (ZA A / ‖a - R‖ - (fit A ‖a - R‖ + phi A ‖a - R‖ + cA A)) * u a ^ 2 ≤ ∫ (a : Space), WA A R a * gradSq u a
  refine barta_radial (C := ∅) (g := fun r => ZA A/2 * exp (-ex (wi A)*r^2)) (g' := fun r => -(ZA A*ex (wi A))*r*exp (-ex (wi A)*r^2)) hu R (by simp) (by fun_prop) (fun r _ _ => ?_) (by fun_prop (disch := positivity)) (by fun_prop (disch := positivity)) (by fun_prop) (by fun_prop) fun x r hr e => ?_
  --> r : ℝ;  x✝¹ : r > 0;  x✝ : r ∉ ∅
  --> ⊢ HasDerivAt (fun r => ZA A / 2 * rexp (-ex (wi A) * r ^ 2)) (-(ZA A * ex (wi A)) * r * rexp (-ex (wi A) * r ^ 2)) r
  · exact (((hasDerivAt_pow 2 r).const_mul (-ex (wi A))).exp.const_mul (ZA A/2)).congr_deriv (by simp; /-> ⊢ ZA A / 2 * (rexp (-(ex (wi A) * r ^ 2)) * (ex (wi A) * (2 * r))) = ZA A * ex (wi A) * r * rexp (-(ex (wi A) * r ^ 2)) -/ ring)
  --> x : Space;  r : ℝ;  hr : r > 0;  e : ‖x - R‖ = r
  --> ⊢ 0 ≤ WA A R x ∧ (WA A R x = 0 → ZA A / 2 * rexp (-ex (wi A) * r ^ 2) = 0) ∧ ZA A / ‖x - R‖ - (fit A ‖x - R‖ + phi A ‖x - R‖ + cA A) ≤ -(ZA A * ex (wi A)) * r * rexp (-ex (wi A) * r ^ 2) + 2 * (ZA A / 2 * rexp (-ex (wi A) * r ^ 2)) / r - (ZA A / 2 * rexp (-ex (wi A) * r ^ 2)) ^ 2 / WA A R x
  have p : 0 < WA A R x := by unfold WA; /-> ⊢ 0 < cf (wi A) * rexp (-ex (wi A) * ‖x - R‖ ^ 2) -/ positivity
  refine ⟨p.le, fun h => absurd h p.ne', ?_⟩
  --> ⊢ ZA A / ‖x - R‖ - (fit A ‖x - R‖ + phi A ‖x - R‖ + cA A) ≤ -(ZA A * ex (wi A)) * r * rexp (-ex (wi A) * r ^ 2) + 2 * (ZA A / 2 * rexp (-ex (wi A) * r ^ 2)) / r - (ZA A / 2 * rexp (-ex (wi A) * r ^ 2)) ^ 2 / WA A R x
  have k := at_ok F hA hr
  --> k : ZA A * (1 / r - (rexp (-ex (wi A) * r ^ 2) / r - ex (wi A) * r * rexp (-ex (wi A) * r ^ 2))) + ZA A ^ 2 / (4 * cf (wi A)) * rexp (-ex (wi A) * r ^ 2) ≤ fit A r + phi A r + cA A
  have : (ZA A/2 * exp (-ex (wi A)*r^2))^2 / WA A R x = ZA A^2/(4*cf (wi A)) * exp (-ex (wi A)*r^2) := by rw [WA, e]; field_simp; /-> ⊢ ZA A ^ 2 * 4 = ZA A ^ 2 * 2 ^ 2 -/ ring
  rw [this, e]; /-> ⊢ ZA A / r - (fit A r + phi A r + cA A) ≤ … - ZA A ^ 2 / (4 * cf (wi A)) * rexp (-ex (wi A) * r ^ 2) -/ linear_combination k
lemma Gci {i c} (h : ci i = c) (hc : c < 9) (x) : G i x = exp (-ex i * ‖x - vec (cen c)‖^2) := by simp [G, ga, vec, po, h, hc]
lemma pot0 (F : Pt.Facts) (x) : pot 0 x = ∑ A ∈ range 4, fit A ‖x - vec (cen A)‖ := by
  trans ∑ A ∈ range 4, ∑ k ∈ range (cnt 0), if ci (off 0 + k) = A then cf (off 0 + k) * exp (-ex (off 0 + k) * ‖x - vec (cen A)‖^2) else 0
  --> ⊢ pot 0 x = ∑ A ∈ range 4, ∑ k ∈ range (cnt 0), if ci (off 0 + k) = A then cf (off 0 + k) * rexp (-ex (off 0 + k) * ‖x - vec (cen A)‖ ^ 2) else 0
  · rw [sum_comm]; refine scr fun k hk => ?_
    --> k : ℕ;  hk : k < cnt 0
    --> ⊢ cf (off 0 + k) * G (off 0 + k) x = ∑ x_1 ∈ range 4, if ci (off 0 + k) = x_1 then cf (off 0 + k) * rexp (-ex (off 0 + k) * ‖x - vec (cen x_1)‖ ^ 2) else 0
    have : ci (off 0 + k) < 4 := by have := F.2.2.1; /-> this : cnt 1 = 4 ∧ cnt 3 = 1 ∧ (∀ k < 4, ci (off 1 + k) = k) ∧ ∀ k < cnt 0, ci (off 0 + k) < 4 -/ tauto
    rw [Gci rfl (by omega)]; /-> ⊢ cf (off 0 + k) * rexp (-ex (off 0 + k) * ‖x - vec (cen (ci (off 0 + k)))‖ ^ 2) = … -/ simp [this]
  --> ⊢ (∑ A ∈ range 4, ∑ k ∈ range (cnt 0), if ci (off 0 + k) = A then cf (off 0 + k) * rexp (-ex (off 0 + k) * ‖x - vec (cen A)‖ ^ 2) else 0) = …
  · exact scr fun A h => by simp [fit, fc, zb, h, h.ne]
lemma pot1 (F : Pt.Facts) (x) : pot 1 x = ∑ A ∈ range 4, WA A (vec (cen A)) x := by
  rw [pot, show cnt 1 = 4 by have := F.2.2.1; tauto]
  --> ⊢ ∑ k ∈ range 4, cf (off 1 + k) * G (off 1 + k) x = ∑ A ∈ range 4, WA A (vec (cen A)) x
  refine scr fun k h => ?_
  --> k : ℕ;  h : k < 4  ⊢ cf (off 1 + k) * G (off 1 + k) x = WA k (vec (cen k)) x
  rw [Gci (c := k) (by have := F.2.2.1; tauto) (by omega)]; /-> ⊢ cf (off 1 + k) * rexp (-ex (off 1 + k) * ‖x - vec (cen k)‖ ^ 2) = WA k (vec (cen k)) x -/ simp [WA, wi, h]
lemma jen (F : Pt.Facts) {s v : ℕ} (hs : s < 2) (hv : v < 4) {l : ℝ} (l0 : 0 ≤ l) (l1 : l ≤ 1) (x : Space) :
    ∑ k ∈ range (cnt (2+s)), cf (off (2+s) + k) * exp (-ex (off (2+s) + k) * ‖x - !₂[0,0,1.6+0.2*((v:ℝ)+l)]‖^2) ≤ (1-l) * pot (4+s+2*v) x + l * pot (4+s+2*(v+1)) x := by
  obtain ⟨a, A⟩ := F.2.2.2.1 s hs v (by omega); obtain ⟨b, B⟩ := F.2.2.2.1 s hs (v+1) (by omega)
  --> a : cnt (4 + s + 2 * v) = cnt (2 + s)
  --> A : ∀ k < cnt (2 + s), ci (off (4 + s + 2 * v) + k) = 4 + v ∧ ecl (ec (off (4 + s + 2 * v) + k)) = ecl (ec (off (2 + s) + k)) ∧ 0 ≤ cf (off (2 + s) + k) ∧ cf (off (2 + s) + k) * rexp (ex (off (2 + s) + k) / 100) ≤ cf (off (4 + s + 2 * v) + k)
  --> b : cnt (4 + s + 2 * (v + 1)) = cnt (2 + s)
  --> B : ∀ k < cnt (2 + s), ci (off (4 + s + 2 * (v + 1)) + k) = 4 + (v + 1) ∧ ecl (ec (off (4 + s + 2 * (v + 1)) + k)) = ecl (ec (off (2 + s) + k)) ∧ 0 ≤ cf (off (2 + s) + k) ∧ cf (off (2 + s) + k) * rexp (ex (off (2 + s) + k) / 100) ≤ cf (off (4 + s + 2 * (v + 1)) + k)
  simp only [pot, a, b, mul_sum, ← sum_add_distrib]; refine slr fun k hk => ?_
  --> k : ℕ;  hk : k < cnt (2 + s)
  --> ⊢ … ≤ (1 - l) * (cf (off (4 + s + 2 * v) + k) * G (off (4 + s + 2 * v) + k) x) + l * (cf (off (4 + s + 2 * (v + 1)) + k) * G (off (4 + s + 2 * (v + 1)) + k) x)
  have A := A k hk; have B := B k hk; try simp only [and_assoc] at A B
  --> A : ci (off (4 + s + 2 * v) + k) = 4 + v ∧ ecl (ec (off (4 + s + 2 * v) + k)) = ecl (ec (off (2 + s) + k)) ∧ 0 ≤ cf (off (2 + s) + k) ∧ cf (off (2 + s) + k) * rexp (ex (off (2 + s) + k) / 100) ≤ cf (off (4 + s + 2 * v) + k)
  --> B : ci (off (4 + s + 2 * (v + 1)) + k) = 4 + (v + 1) ∧ ecl (ec (off (4 + s + 2 * (v + 1)) + k)) = ecl (ec (off (2 + s) + k)) ∧ 0 ≤ cf (off (2 + s) + k) ∧ cf (off (2 + s) + k) * rexp (ex (off (2 + s) + k) / 100) ≤ cf (off (4 + s + 2 * (v + 1)) + k)
  obtain ⟨a1, a2, p, a3⟩ := A; obtain ⟨b1, b2, -, b3⟩ := B
  --> A : ∀ k < cnt (2 + s), …;  B : ∀ k < cnt (2 + s), …;  a1 : ci (off (4 + s + 2 * v) + k) = 4 + v
  --> a2 : ecl (ec (off (4 + s + 2 * v) + k)) = ecl (ec (off (2 + s) + k));  p : 0 ≤ cf (off (2 + s) + k)
  --> a3 : cf (off (2 + s) + k) * rexp (ex (off (2 + s) + k) / 100) ≤ cf (off (4 + s + 2 * v) + k)
  --> b1 : ci (off (4 + s + 2 * (v + 1)) + k) = 4 + (v + 1)
  --> b2 : ecl (ec (off (4 + s + 2 * (v + 1)) + k)) = ecl (ec (off (2 + s) + k))
  --> b3 : cf (off (2 + s) + k) * rexp (ex (off (2 + s) + k) / 100) ≤ cf (off (4 + s + 2 * (v + 1)) + k)
  rw [Gci a1 (by omega), Gci b1 (by omega), show ex (off (4+s+2*v) + k) = ex (off (2+s) + k) from congrArg exp a2, show ex (off (4+s+2*(v+1)) + k) = ex (off (2+s) + k) from congrArg exp b2]
  --> ⊢ … ≤ (1 - l) * (cf (off (4 + s + 2 * v) + k) * rexp (-ex (off (2 + s) + k) * ‖x - vec (cen (4 + v))‖ ^ 2)) + l * (cf (off (4 + s + 2 * (v + 1)) + k) * rexp (-ex (off (2 + s) + k) * ‖x - vec (cen (4 + (v + 1)))‖ ^ 2))
  have e0 := exp0 (off (2+s) + k); generalize ex (off (2+s) + k) = e at *
  --> e : ℝ;  a3 : cf (off (2 + s) + k) * rexp (e / 100) ≤ cf (off (4 + s + 2 * v) + k)
  --> b3 : cf (off (2 + s) + k) * rexp (e / 100) ≤ cf (off (4 + s + 2 * (v + 1)) + k);  e0 : 0 < e
  --> ⊢ cf (off (2 + s) + k) * rexp (-e * …) ≤ (1 - l) * (cf (off (4 + s + 2 * v) + k) * rexp (-e * ‖x - vec (cen (4 + v))‖ ^ 2)) + l * (cf (off (4 + s + 2 * (v + 1)) + k) * rexp (-e * ‖x - vec (cen (4 + (v + 1)))‖ ^ 2))
  have d (v : ℕ) : ‖x - vec (cen (4+v))‖^2 = x 0^2 + x 1^2 + (x 2 - (1.6+0.2*v))^2 := by
    rw [nsq]; simp [cen, show 4+v ≠ 1 by omega, show 4+v ≠ 2 by omega, show 4+v ≠ 3 by omega]; /-> ⊢ (x.ofLp 2 - (0.8 + 0.2 * (4 + ↑v))) ^ 2 = (x.ofLp 2 - (1.6 + 0.2 * ↑v)) ^ 2 -/ ring
  have c := convexOn_exp.2 (Set.mem_univ (e/100 + -e*‖x - vec (cen (4+v))‖^2)) (Set.mem_univ (e/100 + -e*‖x - vec (cen (4+(v+1)))‖^2)) (sub_nonneg.2 l1) l0 (by ring)
  --> c : rexp ((1 - l) • (e / 100 + -e * ‖x - vec (cen (4 + v))‖ ^ 2) + l • (e / 100 + -e * ‖x - vec (cen (4 + (v + 1)))‖ ^ 2)) ≤ (1 - l) • rexp (e / 100 + -e * ‖x - vec (cen (4 + v))‖ ^ 2) + l • rexp (e / 100 + -e * ‖x - vec (cen (4 + (v + 1)))‖ ^ 2)
  have l2 := sub_nonneg.2 l1
  --> l2 : 0 ≤ 1 - l
  grw [← a3, ← b3]
  --> ⊢ … ≤ (1 - l) * (cf (off (2 + s) + k) * rexp (e / 100) * …) + l * (cf (off (2 + s) + k) * rexp (e / 100) * …)
  refine (mul_le_mul_of_nonneg_left (le_trans (exp_le_exp.2 ?_) c) p).trans_eq (by simp only [exp_add, smul_eq_mul]; /-> ⊢ cf (off (2 + s) + k) * ((1 - l) * (rexp (e / 100) * …) + l * (rexp (e / 100) * …)) = (1 - l) * (cf (off (2 + s) + k) * rexp (e / 100) * rexp (-e * ‖x - vec (cen (4 + v))‖ ^ 2)) + l * (cf (off (2 + s) + k) * rexp (e / 100) * rexp (-e * ‖x - vec (cen (4 + (v + 1)))‖ ^ 2)) -/ ring)
  --> ⊢ -e * … ≤ (1 - l) • (e / 100 + -e * ‖x - vec (cen (4 + v))‖ ^ 2) + l • (e / 100 + -e * ‖x - vec (cen (4 + (v + 1)))‖ ^ 2)
  rw [d, d, nsq]; simp; /-> ⊢ -(e * (x.ofLp 0 ^ 2 + x.ofLp 1 ^ 2 + (x.ofLp 2 - (1.6 + 0.2 * (↑v + l))) ^ 2)) ≤ (1 - l) * (e / 100 + -(e * (x.ofLp 0 ^ 2 + x.ofLp 1 ^ 2 + (x.ofLp 2 - (1.6 + 0.2 * ↑v)) ^ 2))) + l * (e / 100 + -(e * (x.ofLp 0 ^ 2 + x.ofLp 1 ^ 2 + (x.ofLp 2 - (1.6 + 0.2 * (↑v + 1))) ^ 2))) -/ nlinarith [mul_nonneg e0.le (sq_nonneg (l-1/2))]
def Rn (t : ℝ) (A : ℕ) : Space := if A < 4 then vec (cen A) else !₂[0,0,t]
def vt (t : ℝ) (x : Space) := ∑ A ∈ range 5, (phi A ‖x - Rn t A‖ - ZA A / ‖x - Rn t A‖)
@[fun_prop] lemma vtw (t) : Weight (vt t) := by unfold vt; /-> ⊢ Weight fun x => ∑ A ∈ range 5, (phi A ‖x - Rn t A‖ - ZA A / ‖x - Rn t A‖) -/ fun_prop
lemma interp (F : Pt.Facts) {v : ℕ} (hv : v < 4) {l : ℝ} (l0 : 0 ≤ l) (l1 : l ≤ 1) {u} (hu : Test u) :
    (1-l) * qv v u + l * qv (v+1) u ≤ form₁ (vt (1.6+0.2*((v:ℝ)+l))) u u + (kap + ∑ A ∈ range 5, cA A) * ∫ x, u x^2 := by
  have ut := hu.trial
  --> ut : Trial u
  have j0 := jen F (s := 0) (by omega) hv l0 l1; have j1 := jen F (s := 1) (by omega) hv l0 l1
  --> j0 : ∀ (x : Space), ∑ k ∈ range (cnt (2 + 0)), cf (off (2 + 0) + k) * rexp (-ex (off (2 + 0) + k) * ‖x - !₂[0, 0, 1.6 + 0.2 * (↑v + l)]‖ ^ 2) ≤ (1 - l) * pot (4 + 0 + 2 * v) x + l * pot (4 + 0 + 2 * (v + 1)) x
  --> j1 : ∀ (x : Space), ∑ k ∈ range (cnt (2 + 1)), cf (off (2 + 1) + k) * rexp (-ex (off (2 + 1) + k) * ‖x - !₂[0, 0, 1.6 + 0.2 * (↑v + l)]‖ ^ 2) ≤ (1 - l) * pot (4 + 1 + 2 * v) x + l * pot (4 + 1 + 2 * (v + 1)) x
  generalize 1.6+0.2*((v:ℝ)+l) = t at *
  --> t : ℝ
  --> j0 : ∀ (x : Space), ∑ k ∈ range (cnt (2 + 0)), cf (off (2 + 0) + k) * rexp (-ex (off (2 + 0) + k) * ‖x - !₂[0, 0, t]‖ ^ 2) ≤ …
  --> j1 : ∀ (x : Space), ∑ k ∈ range (cnt (2 + 1)), cf (off (2 + 1) + k) * rexp (-ex (off (2 + 1) + k) * ‖x - !₂[0, 0, t]‖ ^ 2) ≤ …
  --> ⊢ (1 - l) * qv v u + l * qv (v + 1) u ≤ form₁ (vt t) u u + (kap + ∑ A ∈ range 5, cA A) * ∫ (x : Space), u x ^ 2
  have h := sum_nonneg (s := range 5) fun A hA => atom F (mem_range.1 hA) (Rn t A) hu
  --> h : 0 ≤ ∑ i ∈ range 5, ∫ (x : Space), WA i (Rn t i) x * gradSq u x - (ZA i / ‖x - Rn t i‖ - (fit i ‖x - Rn t i‖ + phi i ‖x - Rn t i‖ + cA i)) * u x ^ 2
  rw [← integral_finsetSum _ fun _ _ => by fun_prop] at h
  --> h : 0 ≤ ∫ (a : Space), ∑ i ∈ range 5, (WA i (Rn t i) a * gradSq u a - (ZA i / ‖a - Rn t i‖ - (fit i ‖a - Rn t i‖ + phi i ‖a - Rn t i‖ + cA i)) * u a ^ 2)
  rw [← sub_nonneg, form₁_self (vtw t) ut, qv, qv]; refine h.trans ?_
  --> ⊢ ∫ (a : Space), ∑ i ∈ range 5, (WA i (Rn t i) a * gradSq u a - (ZA i / ‖a - Rn t i‖ - (fit i ‖a - Rn t i‖ + phi i ‖a - Rn t i‖ + cA i)) * u a ^ 2) ≤ (((∫ (x : Space), gradSq u x) / 2 + ∫ (x : Space), vt t x * u x ^ 2) + …) - (((1 - l) * ∫ (x : Space), (1 / 2 - Wv v x) * gradSq u x + Uv v x * u x ^ 2) + l * ∫ (x : Space), (1 / 2 - Wv (v + 1) x) * gradSq u x + Uv (v + 1) x * u x ^ 2)
  simp (disch := fun_prop) only [← integral_const_mul, ← integral_div, ← integral_add, ← integral_sub]
  --> ⊢ … ≤ ∫ (a : Space), gradSq u a / 2 + vt t a * u a ^ 2 + (kap + ∑ A ∈ range 5, cA A) * u a ^ 2 - ((1 - l) * ((1 / 2 - Wv v a) * gradSq u a + Uv v a * u a ^ 2) + l * ((1 / 2 - Wv (v + 1) a) * gradSq u a + Uv (v + 1) a * u a ^ 2))
  refine integral_mono (by fun_prop) (by fun_prop) fun x => ?_
  --> x : Space
  --> ⊢ ∑ i ∈ range 5, (WA i (Rn t i) x * gradSq u x - (ZA i / ‖x - Rn t i‖ - (fit i ‖x - Rn t i‖ + phi i ‖x - Rn t i‖ + cA i)) * u x ^ 2) ≤ gradSq u x / 2 + vt t x * u x ^ 2 + (kap + ∑ A ∈ range 5, cA A) * u x ^ 2 - ((1 - l) * ((1 / 2 - Wv v x) * gradSq u x + Uv v x * u x ^ 2) + l * ((1 / 2 - Wv (v + 1) x) * gradSq u x + Uv (v + 1) x * u x ^ 2))
  have a : fit 4 ‖x - !₂[0,0,t]‖ ≤ (1-l) * pot (4+2*v) x + l * pot (4+2*(v+1)) x := by simpa [fit, fc, zb] using j0 x
  have b : WA 4 !₂[0,0,t] x ≤ (1-l) * pot (5+2*v) x + l * pot (5+2*(v+1)) x := by simpa [WA, wi, show cnt 3 = 1 by have := F.2.2.1; tauto] using j1 x
  simp only [Wv, Uv, pot0 F, pot1 F, vt, sum_range_succ, sum_range_zero, Rn, Nat.reduceLT, if_true, if_false]
  have := gs0 u x
  --> this : 0 ≤ gradSq u x  ⊢ (long)
  linear_combination a * u x^2 + b * gradSq u x
end HP
end
end

-- Module Pr
def Pr.Facts : Prop :=
  (∀ «i» : ℕ, «i» < Numerics.«nB» → (∀ «j» : ℕ, «j» < («i» + (1 : ℕ)) → (((Numerics.«tI» (Numerics.«trin» «i» «j»)) = «i») ∧ ((Numerics.«tJ» (Numerics.«trin» «i» «j»)) = «j»)))) ∧
  True
section
noncomputable section
namespace HP
open Finset QM Numerics Real
def Dec (n : ℕ) := ∀ i < n, ∀ j < i+1, tI (trin i j) = i ∧ tJ (trin i j) = j
lemma Dec.acc {n} (D : Dec n) (f : ℕ → ℕ → ℕ → ℕ → ℝ) (s1 : ∀ i j k l, f i j k l = f j i k l) (s2 : ∀ i j k l, f i j k l = f k l i j)
    (T : ℕ → ℕ → ℝ) (hT : ∀ t u, T t u = if t < u then 0 else f (tI t) (tJ t) (tI u) (tJ u)) {i j k l} (hi : i < n) (hj : j < n) (hk : k < n) (hl : l < n) :
    T (max (syi i j) (syi k l)) (min (syi i j) (syi k l)) = f i j k l := by
  have h {i j} (hi : i < n) (hj : j < n) (k l) : f (tI (syi i j)) (tJ (syi i j)) k l = f i j k l := by
    have := D (max i j) (by omega) (min i j) (by omega)
    --> this : tI (trin (max i j) (min i j)) = max i j ∧ tJ (trin (max i j) (min i j)) = min i j
    rw [syi, this.1, this.2]; /-> ⊢ f (max i j) (min i j) k l = f i j k l -/ rcases le_total i j with k | k <;> simp [k, s1 j i]
  rw [hT, symt (f := fun t u => f (tI t) (tJ t) (tI u) (tJ u)) (fun _ _ => rfl) (fun _ _ => s2 ..), h hi hj, s2, h hk hl, s2]
lemma Dec.sum {n} (D : Dec n) (f : ℕ → ℕ → ℝ) : ∑ i ∈ range n, ∑ j ∈ range n, f i j = ∑ t ∈ range (trin n 0), hw (tI t) (tJ t) * (f (tI t) (tJ t) + f (tJ t) (tI t)) := by
  rw [sum_hw, sum_trin]; /-> ⊢ ∑ i ∈ range n, ∑ j ∈ range (i + 1), hw i j * (f i j + f j i) = ∑ i ∈ range n, ∑ j ∈ range (i + 1), hw (tI (trin i j)) (tJ (trin i j)) * (f (tI (trin i j)) (tJ (trin i j)) + f (tJ (trin i j)) (tI (trin i j))) -/ exact scr fun i hi => scr fun j hj => by rw [(D i hi j hj).1, (D i hi j hj).2]
lemma Psc (i j) : Ps i j = Ps j i := by simp [Ps, add_comm]
lemma d4a (i j k l) : d4 i j k l = d4 j i k l := by
  have this (k) : PP i j k = PP j i k := by simp [PP, add_comm]
  simp only [d4, this]
lemma d4b (i j k l) : d4 i j k l = d4 k l i j := by unfold d4 dsq; /-> ⊢ (PP i j 0 - PP k l 0) * (PP i j 0 - PP k l 0) + (PP i j 1 - PP k l 1) * (PP i j 1 - PP k l 1) + (PP i j 2 - PP k l 2) * (PP i j 2 - PP k l 2) = (PP k l 0 - PP i j 0) * (PP k l 0 - PP i j 0) + (PP k l 1 - PP i j 1) * (PP k l 1 - PP i j 1) + (PP k l 2 - PP i j 2) * (PP k l 2 - PP i j 2) -/ ring
lemma oma1 (i j k l) : oma i j k l = oma j i k l := by simp only [oma, syi, max_comm i j, min_comm i j]
lemma oma2 (i j k l) : oma i j k l = oma k l i j := by rw [oma, oma, max_comm, min_comm]
lemma sg2 (i j) : sg i j * sg i j = 1 := by unfold sg; /-> ⊢ ((if j ≤ i then 1 else -1) * if j ≤ i then 1 else -1) = 1 -/ split_ifs <;> norm_num
lemma Fes (i j a b) : Fe i j b a = sg i j * Fe i j a b := by unfold Fe; /-> ⊢ Fl i j b a + sg i j * Fl i j a b = sg i j * (Fl i j a b + sg i j * Fl i j b a) -/ linear_combination -Fl i j b a * sg2 i j
lemma FFs (a b i j) : FF b a j i = FF a b i j := by rw [FF, FF, Fes i j a b, Fes j i a b]; /-> ⊢ sg j i * Fe j i a b + sg i j * (sg i j * Fe i j a b) = Fe i j a b + sg j i * Fe j i a b -/ linear_combination Fe i j a b * sg2 i j
lemma xes (i j p q) : xe i j q p = sg i j * xe i j p q := by
  simp only [xe, FC, mul_sum]; rw [sum_comm]; /-> ⊢ ∑ y ∈ range nB, ∑ x ∈ range nB, Cm x q * (Fe i j x y * Cm y p) = ∑ x ∈ range nB, ∑ i_1 ∈ range nB, sg i j * (Cm x p * (Fe i j x i_1 * Cm i_1 q)) -/ exact sc fun a => sc fun b => by rw [Fes i j a b]; /-> a b : ℕ  ⊢ Cm b q * (sg i j * Fe i j a b * Cm a p) = sg i j * (Cm a p * (Fe i j a b * Cm b q)) -/ ring
lemma Yp_eq (i j t) : Yp i j t = ∑ u ∈ range (t+1), OO (fam i j) t u * xp i j u := by
  by_cases h : Numerics.use i j = 1
  --> h : use i j = 1
  · simp [Yp, h]
  --> h : ¬use i j = 1
  · simp [Yp, h, xp, xe, FC, Fe, Fl]
def BB (x y : ℕ → ℕ → ℝ) := S2 nB nB x fun p q => S2 nB nB y fun r s => oma p r q s
lemma Ge_eq (D : Dec nB) (i j k l) : Ge i j k l = BB (xe i j) (xe k l) := by
  have h (i j g) : S2 nB nB (xe i j) g = ∑ t ∈ range nT, xp i j t * (g (tI t) (tJ t) + sg i j * g (tJ t) (tI t)) := by
    rw [S2, D.sum]; /-> ⊢ ∑ t ∈ range (trin nB 0), hw (tI t) (tJ t) * (xe i j (tI t) (tJ t) * g (tI t) (tJ t) + xe i j (tJ t) (tI t) * g (tJ t) (tI t)) = … -/ exact sc fun t => by rw [xes i j (tI t) (tJ t), xp]; /-> t : ℕ  ⊢ hw (tI t) (tJ t) * (… + sg i j * xe i j (tI t) (tJ t) * g (tJ t) (tI t)) = hw (tI t) (tJ t) * xe i j (tI t) (tJ t) * … -/ ring
  have o (a b c d) : oma a b c d = oma b a d c := by rw [oma1, oma2, oma1, oma2]
  have H (i j k l) : Hh i j k l = ∑ t ∈ range nT, ∑ u ∈ range (t+1), if fam i j = fam k l then xp i j t * (OO (fam k l) t u * xp k l u) else 0 := by
    simp [Hh, Yp_eq, mul_sum]
  simp only [BB, h, Ge, H, mul_sum, ← sum_add_distrib]; rw [sum_hw]
  refine sc fun t => scr fun u hu => ?_
  --> t u : ℕ;  hu : u < t + 1  ⊢ (long)
  simp only [OO, if_neg (show ¬t < u by omega), o (tI u), o (tJ u), oma2 (tJ t) _ (tI t), fam, sg]
  by_cases a : j ≤ i <;> by_cases b : l ≤ k <;> simp only [a, b, if_true, if_false, one_ne_zero, zero_ne_one] <;> ring
def md (a : ℕ) := cb nB (Cm a) G
@[fun_prop] lemma mdt (a) : Trial (md a) := cbt ..
@[fun_prop] lemma mdr (a) : Rapid (md a) := (mdt a).rapid
def tp (f : ℕ → Space → ℝ) (p q : ℕ) (y : Config 2) := f p (y 0) * f q (y 1)
@[fun_prop] lemma tpG (p q) : Rapid (tp G p q) := by have := Gt p; have := Gt q; unfold tp; /-> this✝ : Trial (G p);  this : Trial (G q)  ⊢ Rapid fun y => G p (y 0) * G q (y 1) -/ fun_prop
@[fun_prop] lemma tpm (p q) : Rapid (tp md p q) := by have := mdt p; have := mdt q; unfold tp; /-> this✝ : Trial (md p);  this : Trial (md q)  ⊢ Rapid fun y => md p (y 0) * md q (y 1) -/ fun_prop
def om2 (y : Config 2) := ∑ j ∈ range nO, omc j * ga |omb j| 0 (y 0 - y 1)
lemma ga2 {N} {b : ℝ} (hb : 0 ≤ b) (i j : Fin N) : Slow fun y : Config N => ga b 0 (y i - y j) := .of_bounded (by unfold ga; fun_prop) 1 fun x => by
  --> ⊢ |ga b 0 (x i - x j)| ≤ 1
  rw [ga, abs_exp, exp_le_one_iff]; /-> ⊢ -b * ‖x i - x j - 0‖ ^ 2 ≤ 0 -/ nlinarith [sq_nonneg ‖x i-x j-0‖]
def gab (j : ℕ) (y : Config 2) := ga |omb j| 0 (y 0 - y 1)
@[fun_prop] lemma gabs (j) : Slow (gab j) := ga2 (abs_nonneg _) 0 1
@[fun_prop] lemma om2s : Slow om2 := by change Slow fun y => ∑ j ∈ range nO, omc j * gab j y; fun_prop
lemma om_eq (D : Dec nB) {p q r s} (hp : p < nB) (hq : q < nB) (hr : r < nB) (hs : s < nB) : ∫ y, om2 y * tp G p q y * tp G r s y = oma p r q s := by
  rw [oma, D.acc omf (fun i j k l => by simp only [omf, SSc i j, Psc i j, d4a i j]) (fun i j k l => by simp only [omf, d4b i j, add_comm (Ps i j), mul_comm (SS i j)]) Omt (fun _ _ => rfl) hp hr hq hs]
  --> ⊢ ∫ (y : Config 2), om2 y * tp G p q y * tp G r s y = omf p r q s
  change ∫ y, (∑ j ∈ range nO, omc j * gab j y) * _ * _ = _
  --> ⊢ ∫ (y : Config 2), (∑ j ∈ range nO, omc j * gab j y) * tp G p q y * tp G r s y = omf p r q s
  simp only [sum_mul, omf, mul_sum]; rw [integral_finsetSum _ fun _ _ => by fun_prop]
  --> ⊢ ∑ i ∈ range nO, ∫ (a : Config 2), omc i * gab i a * tp G p q a * tp G r s a = ∑ i ∈ range nO, SS p r * SS q s * (omc i * gk |omb i| (Ps p r + Ps q s) (d4 p r q s))
  refine sc fun j => ?_
  --> j : ℕ
  --> ⊢ ∫ (a : Config 2), omc j * gab j a * tp G p q a * tp G r s a = SS p r * SS q s * (omc j * gk |omb j| (Ps p r + Ps q s) (d4 p r q s))
  rw [mul_left_comm, ← two_g (abs_nonneg _), (integral_two_particles (by fun_prop)).1]; simp only [← integral_const_mul]
  --> ⊢ ∫ (y : Space) (z : Space), omc j * gab j ![y, z] * tp G p q ![y, z] * tp G r s ![y, z] = ∫ (a : Space) (a_1 : Space), omc j * (G p a * G r a * (G q a_1 * G s a_1) * ga |omb j| 0 (a - a_1))
  exact icg fun x => icg fun y => by simp [gab, tp]; /-> x y : Space  ⊢ omc j * ga |omb j| 0 (x - y) * (G p x * G q y) * (G r x * G s y) = omc j * (G p x * G r x * (G q y * G s y) * ga |omb j| 0 (x - y)) -/ ring
def c2 (n : ℕ) (x : ℕ → ℕ → ℝ) (f : ℕ → ℕ → Config 2 → ℝ) (y : Config 2) := S2 n n x fun p q => f p q y
lemma c2r (n x) {f : ℕ → ℕ → Config 2 → ℝ} (h : ∀ p q, Rapid (f p q)) : Rapid (c2 n x f) := by unfold c2 S2; /-> ⊢ Rapid fun y => ∑ i ∈ range n, ∑ j ∈ range n, x i j * (fun p q => f p q y) i j -/ fun_prop
lemma c2i (n x) {f : ℕ → ℕ → Config 2 → ℝ} (h : ∀ p q, Rapid (f p q)) {u : Config 2 → ℝ} (hu : Rapid u) : ∫ y, c2 n x f y * u y = S2 n n x fun p q => ∫ y, f p q y * u y := by
  simp only [c2, S2, sum_mul, mul_assoc]
  --> ⊢ ∫ (y : Config 2), ∑ x_1 ∈ range n, ∑ x_2 ∈ range n, x x_1 x_2 * (f x_1 x_2 y * u y) = ∑ x_1 ∈ range n, ∑ x_2 ∈ range n, x x_1 x_2 * ∫ (y : Config 2), f x_1 x_2 y * u y
  simp (disch := intros; fun_prop) only [integral_finsetSum, integral_const_mul]
lemma c2o (n x z) {f : ℕ → ℕ → Config 2 → ℝ} (h : ∀ p q, Rapid (f p q)) : ∫ y, om2 y * c2 n x f y * c2 n z f y = S2 n n x fun p q => S2 n n z fun r s => ∫ y, om2 y * f p q y * f r s y := by
  have := c2r n z h
  --> this : Rapid (c2 n z f)
  rw [show (fun y => om2 y * c2 n x f y * c2 n z f y) = fun y => c2 n x f y * (om2 y * c2 n z f y) by ext; ring, c2i _ _ h (by fun_prop)]
  --> ⊢ (S2 n n x fun p q => ∫ (y : Config 2), f p q y * (om2 y * c2 n z f y)) = …
  congr; ext p q
  --> p q : ℕ
  --> ⊢ ∫ (y : Config 2), f p q y * (om2 y * c2 n z f y) = S2 n n z fun r s => ∫ (y : Config 2), om2 y * f p q y * f r s y
  rw [show (fun y => f p q y * (om2 y * c2 n z f y)) = fun y => c2 n z f y * (om2 y * f p q y) by ext; ring, c2i _ _ h (by fun_prop)]
  --> ⊢ (S2 n n z fun p_1 q_1 => ∫ (y : Config 2), f p_1 q_1 y * (om2 y * f p q y)) = …
  congr; ext; congr; ext; /-> x✝ : Config 2  ⊢ f x✝² x✝¹ x✝ * (om2 x✝ * f p q x✝) = om2 x✝ * f p q x✝ * f x✝² x✝¹ x✝ -/ ring
def Ph (i j : ℕ) := c2 nB (FF · · i j) (tp md)
lemma Phr (i j) : Rapid (Ph i j) := c2r _ _ tpm
lemma GW_eq (D : Dec nB) (i j k l) : ∫ y, om2 y * Ph i j y * Ph k l y = GW i j k l := by
  have a (i j y) : S2 nB nB (Fe i j) (tp md · · y) = S2 nB nB (xe i j) (tp G · · y) := by simp only [S2, tp, md, cb, xe, FC]; /-> ⊢ ∑ i_1 ∈ range nB, ∑ j_1 ∈ range nB, Fe i j i_1 j_1 * ((∑ i ∈ range nB, Cm i_1 i * G i (y 0)) * ∑ i ∈ range nB, Cm j_1 i * G i (y 1)) = ∑ i_1 ∈ range nB, ∑ j_1 ∈ range nB, (∑ a ∈ range nB, Cm a i_1 * ∑ b ∈ range nB, Fe i j a b * Cm b j_1) * (G i_1 (y 0) * G j_1 (y 1)) -/ sums
  have e (i j) : Ph i j = c2 nB (fun p q => xe i j p q + sg j i * xe j i p q) (tp G) := by ext y; /-> y : Config 2  ⊢ Ph i j y = c2 nB (fun p q => xe i j p q + sg j i * xe j i p q) (tp G) y -/ simp only [Ph, c2, FF, S2_add, S2_mul, a]
  rw [e, e, c2o _ _ _ tpG]; simp only [GW, Ge_eq D, BB, S2, mul_sum, ← sum_add_distrib]
  exact scr fun p hp => scr fun q hq => scr fun r hr => scr fun s hs => by rw [om_eq D hp hq hr hs]; /-> p : ℕ;  hp : p < nB;  q : ℕ;  hq : q < nB;  r : ℕ;  hr : r < nB;  s : ℕ;  hs : s < nB  ⊢ (xe i j p q + sg j i * xe j i p q) * ((xe k l r s + sg l k * xe l k r s) * oma p r q s) = xe i j p q * (xe k l r s * oma p r q s) + sg j i * (xe j i p q * (xe k l r s * oma p r q s)) + sg l k * (xe i j p q * (xe l k r s * oma p r q s)) + sg j i * sg l k * (xe j i p q * (xe l k r s * oma p r q s)) -/ ring
def wsr (x : Space) := 1/‖x‖ - Pk ‖x‖
@[fun_prop] lemma wsw {N} (i j : Fin N) : Weight fun y : Config N => wsr (y i - y j) := by
  let g (m) (y : Config N) := ga (ak m) 0 (y i - y j)
  have this (m) : Slow (g m) := ga2 (ak0 m).le i j
  have e : (fun y : Config N => wsr (y i - y j)) = fun y => 1/‖y i - y j‖ - (∑ m ∈ range nK, kk m * g m y - c0) := by simp [wsr, Pk, g, ga]
  rw [e]; clear_value g; /-> ⊢ Weight fun y => 1 / ‖y i - y j‖ - (∑ m ∈ range nK, kk m * g m y - c0) -/ fun_prop
def Lam (g : ℕ → ℕ → ℕ → ℕ → ℝ) := 2 * S4 nB nB nP nP FF g - S4 nP nP nP nP GW g
lemma pair (F : Pt.Facts) (D : Dec nB) {u : Config 2 → ℝ} (hu : Test u) :
    Lam (fun p q r s => (∫ y, tp md p q y * u y) * ∫ y, tp md r s y * u y) ≤ ∫ y, wsr (y 0 - y 1) * u y^2 := by
  have ur := hu.trial.rapid
  --> ur : Rapid u
  let X := c2 nP (fun r s => ∫ y, tp md r s y * u y) Ph
  have xr : Rapid X := c2r _ _ Phr
  trans 2 * (∫ y, X y * u y) - ∫ y, om2 y * X y * X y
  --> ⊢ … ≤ (2 * ∫ (y : Config 2), X y * u y) - ∫ (y : Config 2), om2 y * X y * X y
  · simp only [X]; rw [c2o _ _ _ Phr, c2i _ _ Phr ur]; simp only [GW_eq D]; simp only [Ph, c2i _ _ tpm ur, Lam, S2, S4]
    refine le_of_eq (congrArg₂ _ ?_ ?_) <;> sums
  --> ⊢ (2 * ∫ (y : Config 2), X y * u y) - ∫ (y : Config 2), om2 y * X y * X y ≤ …
  clear_value X
  rw [← integral_const_mul, ← integral_sub (by fun_prop) (by fun_prop)]
  --> ⊢ ∫ (a : Config 2), 2 * (X a * u a) - om2 a * X a * X a ≤ ∫ (y : Config 2), wsr (y 0 - y 1) * u y ^ 2
  refine integral_mono_ae (by fun_prop) ?_ ?_
  --> ⊢ Integrable (fun y => wsr (y 0 - y 1) * u y ^ 2) volume
  · have := wsw (0 : Fin 2) 1; /-> this : Weight fun y => wsr (y 0 - y 1) -/ fun_prop
  --> ⊢ (fun a => 2 * (X a * u a) - om2 a * X a * X a) ≤ᵐ[volume] fun y => wsr (y 0 - y 1) * u y ^ 2
  filter_upwards [ae_distinct (N := 2)] with y hy
  --> y : Config 2;  hy : ∀ (i j : Fin 2), i ≠ j → y i ≠ y j
  --> ⊢ 2 * (X y * u y) - om2 y * X y * X y ≤ wsr (y 0 - y 1) * u y ^ 2
  obtain ⟨a, b⟩ := om_ok F (norm_sub_pos_iff.2 (hy 0 1 (by decide)))
  --> a : 0 < omg ‖y 0 - y 1‖;  b : 1 / omg ‖y 0 - y 1‖ ≤ 1 / ‖y 0 - y 1‖ - Pk ‖y 0 - y 1‖
  rw [show omg ‖y 0 - y 1‖ = om2 y by simp [omg, om2, ga]] at a b
  --> a : 0 < om2 y;  b : 1 / om2 y ≤ 1 / ‖y 0 - y 1‖ - Pk ‖y 0 - y 1‖
  refine le_trans ?_ (mul_le_mul_of_nonneg_right b (sq_nonneg _))
  --> ⊢ 2 * (X y * u y) - om2 y * X y * X y ≤ 1 / om2 y * u y ^ 2
  field_simp; /-> ⊢ X y * om2 y * (2 * u y - X y * om2 y) ≤ u y ^ 2 -/ linarith [sq_nonneg (om2 y * X y - u y)]
lemma Lam_sum {ι} (s : Finset ι) (g : ι → ℕ → ℕ → ℕ → ℕ → ℝ) : Lam (fun p q r t => ∑ i ∈ s, g i p q r t) = ∑ i ∈ s, Lam (g i) := by
  simp only [Lam, S4, sum_sub_distrib, mul_sum]; exact congrArg₂ _ pull4 pull4
lemma pairs (F : Pt.Facts) (D : Dec nB) {ψ : Config 18 → ℝ} (hψ : Test ψ) :
    Lam (fun p q r u => ∑ s ∈ range 2, ∑ t ∈ range 2, spinRdm₂ 9 ψ s t (md p) (md q) (md r) (md u)) ≤ 2 * ∑ i, ∑ j ∈ Iio i, ∫ x, wsr (x i - x j) * ψ x^2 := by
  have r := hψ.trial.rapid
  --> r : Rapid ψ
  have h (i j : Fin 18) (n : i ≠ j) : Lam (fun p q r s => rdm₂ ψ i j (tp md p q) (tp md r s)) ≤ ∫ x, wsr (x i - x j) * ψ x^2 := by
    let S := Slice.several ![i,j] (Slice.injective_pair n)
    have L (a b c d Z) : S.Lifts ψ (fun u => S4 a b c d Z fun p q r s => (∫ y, tp md p q y * u y) * ∫ y, tp md r s y * u y) (S4 a b c d Z fun p q r s => S.rdm ψ (tp md p q) (tp md r s)) :=
      .sum _ fun _ _ => .sum _ fun _ _ => .sum _ fun _ _ => .sum _ fun _ _ => (S.lifts_overlaps r (by fun_prop) (by fun_prop)).const_mul _
    have := (((L nB nB nP nP FF).const_mul 2).sub (L nP nP nP nP GW)).le (S.lifts_mean r (wsw 0 1)) fun x => pair F D (S.test hψ x)
    --> this : ((2 * S4 nB nB nP nP FF fun p q r s => S.rdm ψ (tp md p q) (tp md r s)) - S4 nP nP nP nP GW fun p q r s => S.rdm ψ (tp md p q) (tp md r s)) ≤ ∫ (x : Config 18), wsr (S.get x 0 - S.get x 1) * ψ x ^ 2
    simp only [S, Slice.pair_rdm] at this; /-> this : ((2 * S4 nB nB nP nP FF fun p q r s => rdm₂ ψ i j (tp md p q) (tp md r s)) - S4 nP nP nP nP GW fun p q r s => rdm₂ ψ i j (tp md p q) (tp md r s)) ≤ ∫ (x : Config 18), wsr ((Slice.several ![i, j] ⋯).get x 0 - (Slice.several ![i, j] ⋯).get x 1) * ψ x ^ 2 -/ exact this
  simp only [spinRdm₂, Lam_sum]
  --> ⊢ (∑ x ∈ range 2, ∑ x_1 ∈ range 2, ∑ x with spin 9 x = x, ∑ i with spin 9 i = x_1 ∧ i ≠ x, Lam fun p q r t => rdm₂ ψ x i (fun y => md p (y 0) * md q (y 1)) fun y => md r (y 0) * md t (y 1)) ≤ …
  refine le_trans ?_ ((sum_pairs_by_spin 9 fun i j => ∫ x, wsr (x i - x j) * ψ x^2).ge.trans_eq ?_)
  --> ⊢ … ≤ ∑ s ∈ range 2, ∑ t ∈ range 2, ∑ i with spin 9 i = s, ∑ j with spin 9 j = t ∧ j ≠ i, …
  · exact slr fun _ _ => slr fun _ _ => sum_le_sum fun i _ => sum_le_sum fun j hj => h i j (mem_filter.1 hj).2.2.symm
  --> ⊢ ∑ i, ∑ j < i, ((∫ (x : Config 18), wsr (x i - x j) * ψ x ^ 2) + ∫ (x : Config 18), wsr (x j - x i) * ψ x ^ 2) = …
  simp only [mul_sum]; refine sc fun i => sc fun j => ?_
  --> i j : Fin 18
  --> ⊢ (∫ (x : Config 18), wsr (x i - x j) * ψ x ^ 2) + ∫ (x : Config 18), wsr (x j - x i) * ψ x ^ 2 = 2 * ∫ (x : Config 18), wsr (x i - x j) * ψ x ^ 2
  have this (x : Config 18) : wsr (x j - x i) = wsr (x i - x j) := by rw [wsr, wsr, norm_sub_rev]
  simp only [this]; /-> ⊢ … + … = 2 * ∫ (x : Config 18), wsr (x i - x j) * ψ x ^ 2 -/ ring
end HP
end
end

-- Module Fk
section
noncomputable section
namespace HP
open Finset QM SpinOrbitals
open Numerics (psd)
variable {σ cn : ℕ → ℕ} (m : SpinOrbitals σ cn)
def so (p s : ℕ) := 2*p+s
lemma d00 (p q s) : δ (so p s) (so q s) = δ p q := by simp [δ, so]
lemma d01 (p q) : δ (so p 0) (so q 1) = 0 := by unfold δ so; rw [if_neg]; /-> ⊢ ¬2 * p + 0 = 2 * q + 1 -/ omega
lemma d10 (p q) : δ (so p 1) (so q 0) = 0 := by unfold δ so; rw [if_neg]; omega
def g1 (p q : ℕ) := ∑ s ∈ range 2, m.γ (so p s) (so q s)
def g2 (p q r u : ℕ) := ∑ s ∈ range 2, ∑ t ∈ range 2, m.Γ (so p s) (so q t) (so r s) (so u t)
lemma g1c (p q) : g1 m p q = g1 m q p := sc fun _ => m.γ_comm ..
lemma g2c (p q r u) : g2 m p q r u = g2 m r u p q := sc fun _ => sc fun _ => m.Γ_comm ..
lemma g2x (p q r u) : g2 m p q r u = -∑ s ∈ range 2, ∑ t ∈ range 2, m.Γ (so p s) (so q t) (so u t) (so r s) := by
  simp only [g2, ← sum_neg_distrib]; /-> ⊢ ∑ s ∈ range 2, ∑ t ∈ range 2, m.Γ (so p s) (so q t) (so r s) (so u t) = ∑ x ∈ range 2, ∑ x_1 ∈ range 2, -m.Γ (so p x) (so q x_1) (so u x_1) (so r x) -/ exact sc fun _ => sc fun _ => m.Γ_swap_right ..
lemma g2s (p q r u) : g2 m p q r u = g2 m q p u r := by
  rw [g2, g2, sum_comm]; refine sc fun _ => sc fun _ => ?_
  --> ⊢ m.Γ (so p x✝) (so q x✝¹) (so r x✝) (so u x✝¹) = m.Γ (so q x✝¹) (so p x✝) (so u x✝¹) (so r x✝)
  rw [m.Γ_swap_right, m.Γ_swap_left, neg_neg]
lemma isum (s : Finset ℕ) (f : ℕ → Fock) (v : Fock) : inner ℝ (∑ i ∈ s, f i) v = ∑ i ∈ s, inner ℝ (f i) v := sum_inner ..
lemma ip2 (a b c d) (X Y : ℕ → ℕ → ℝ) (v w : ℕ → ℕ → Fock) :
    inner ℝ (∑ i ∈ range a, ∑ j ∈ range b, X i j • v i j) (∑ i ∈ range c, ∑ j ∈ range d, Y i j • w i j) =
    ∑ i ∈ range a, ∑ j ∈ range b, ∑ k ∈ range c, ∑ l ∈ range d, X i j * Y k l * inner ℝ (v i j) (w k l) := by
  simp only [sum_inner]; simp only [inner_sum, real_inner_smul_left, real_inner_smul_right]; /-> ⊢ ∑ x ∈ range a, ∑ x_1 ∈ range b, ∑ x_2 ∈ range c, ∑ x_3 ∈ range d, Y x_2 x_3 * (X x x_1 * inner ℝ (v x x_1) (w x_2 x_3)) = … -/ sums0
lemma isq (u v : Fock) : inner ℝ (u+v) (u+v) = inner ℝ u u + 2*inner ℝ u v + inner ℝ v v := real_inner_add_add_self ..
lemma isq0 (u v : Fock) : 0 ≤ inner ℝ u u + 2*inner ℝ u v + inner ℝ v v := isq u v ▸ real_inner_self_nonneg
lemma isq1 (u v : Fock) : 0 ≤ inner ℝ u u - 2*inner ℝ u v + inner ℝ v v := real_inner_sub_sub_self u v ▸ real_inner_self_nonneg
macro "dels" : tactic => `(tactic| (simp only [Finset.sum_range]; simp only [SpinOrbitals.δ, Nat.add_right_inj, Fin.val_inj, mul_ite, ite_mul, mul_one, one_mul, mul_zero, zero_mul, Finset.sum_ite_irrel, Finset.sum_const_zero, Finset.sum_ite_eq, Finset.sum_ite_eq', Finset.mem_univ, if_true]))
variable (o k n : ℕ)
section
variable (Y : ℕ → ℕ → ℝ)
def Gx := S4 k n n k (fun b l j c => Y b j * Y c l) fun b l j c => g2 m (o+b) l j (o+c)
def Gd := S4 k n k n (fun b l c j => Y b j * Y c l) fun b l c j => g2 m (o+b) l (o+c) j
def Gn := S2 k k (fun b c => ∑ j ∈ range n, Y b j * Y c j) fun b c => g1 m (o+b) (o+c)
def Bv (s t : ℕ) : Fock := ∑ b ∈ range k, ∑ j ∈ range n, Y b j • m.c (so j s) (m.a (so (o+b) t) m.Ψ)
lemma Gn_eq : Gn m o k n Y = ∑ b ∈ range k, ∑ j ∈ range n, ∑ c ∈ range k, ∑ l ∈ range n, Y b j * Y c l * (δ j l * g1 m (o+b) (o+c)) := by
  unfold Gn S2; dels; /-> ⊢ ∑ i, ∑ i_1, (∑ i_2, Y ↑i ↑i_2 * Y ↑i_1 ↑i_2) * g1 m (o + ↑i) (o + ↑i_1) = ∑ x, ∑ x_1, ∑ x_2, Y ↑x ↑x_1 * Y ↑x_2 ↑x_1 * g1 m (o + ↑x) (o + ↑x_2) -/ sums
lemma Xs_eq : Gn m o k n Y + Gx m o k n Y = inner ℝ (Bv m o k n Y 0 0 + Bv m o k n Y 1 1) (Bv m o k n Y 0 0 + Bv m o k n Y 1 1) := by
  have : Gx m o k n Y = ∑ b ∈ range k, ∑ j ∈ range n, ∑ c ∈ range k, ∑ l ∈ range n, Y b j * Y c l * g2 m (o+b) l j (o+c) := by
    unfold Gx S4; /-> ⊢ ∑ i ∈ range k, ∑ j ∈ range n, ∑ k_1 ∈ range n, ∑ l ∈ range k, (fun b l j c => Y b j * Y c l) i j k_1 l * (fun b l j c => g2 m (o + b) l j (o + c)) i j k_1 l = … -/ sums
  simp only [this, Gn_eq, inner_add_left, inner_add_right, Bv, ip2]
  simp only [← sum_add_distrib]
  refine sc fun b => sc fun j => sc fun c => sc fun l => ?_
  --> b j c l : ℕ  ⊢ (long)
  simp only [m.G, g2x, g1, sum2, d00, d01, d10]; ring
lemma Xd_eq : 2*Gn m o k n Y - Gd m o k n Y = ∑ s ∈ range 2, ∑ t ∈ range 2, inner ℝ (Bv m o k n Y s t) (Bv m o k n Y s t) := by
  have : Gd m o k n Y = ∑ b ∈ range k, ∑ j ∈ range n, ∑ c ∈ range k, ∑ l ∈ range n, Y b j * Y c l * g2 m (o+b) l (o+c) j := by
    unfold Gd S4; /-> ⊢ ∑ i ∈ range k, ∑ j ∈ range n, ∑ k ∈ range k, ∑ l ∈ range n, (fun b l c j => Y b j * Y c l) i j k l * (fun b l c j => g2 m (o + b) l (o + c) j) i j k l = … -/ sums
  simp only [this, Gn_eq, sum2, Bv, ip2]
  simp only [mul_sum, ← sum_add_distrib, ← sum_sub_distrib]
  refine sc fun b => sc fun j => sc fun c => sc fun l => ?_
  --> b j c l : ℕ  ⊢ (long)
  simp only [m.G, g2, g1, sum2, d00, d01, d10]; ring
lemma Xt_pos : 0 ≤ 3/2*Gn m o k n Y - Gd m o k n Y - 1/2*Gx m o k n Y := by
  have a := Xs_eq m o k n Y; have b := Xd_eq m o k n Y
  --> a : Gn m o k n Y + Gx m o k n Y = inner ℝ (Bv m o k n Y 0 0 + Bv m o k n Y 1 1) (Bv m o k n Y 0 0 + Bv m o k n Y 1 1)
  --> b : 2 * Gn m o k n Y - Gd m o k n Y = ∑ s ∈ range 2, ∑ t ∈ range 2, inner ℝ (Bv m o k n Y s t) (Bv m o k n Y s t)
  simp only [sum2, isq] at a b
  --> a : Gn m o k n Y + Gx m o k n Y = inner ℝ (Bv m o k n Y 0 0) (Bv m o k n Y 0 0) + 2 * inner ℝ (Bv m o k n Y 0 0) (Bv m o k n Y 1 1) + inner ℝ (Bv m o k n Y 1 1) (Bv m o k n Y 1 1)
  --> b : 2 * Gn m o k n Y - Gd m o k n Y = inner ℝ (Bv m o k n Y 0 0) (Bv m o k n Y 0 0) + inner ℝ (Bv m o k n Y 0 1) (Bv m o k n Y 0 1) + (inner ℝ (Bv m o k n Y 1 0) (Bv m o k n Y 1 0) + inner ℝ (Bv m o k n Y 1 1) (Bv m o k n Y 1 1))
  linarith [isq1 (Bv m o k n Y 0 0) (Bv m o k n Y 1 1), real_inner_self_nonneg (x := Bv m o k n Y 0 1), real_inner_self_nonneg (x := Bv m o k n Y 1 0)]
lemma Xs_pos (g : ℝ) : 0 ≤ Gn m 0 n n Y + Gx m 0 n n Y + 2 * (g * S2 n n Y (g1 m)) + g*g := by
  have := isq0 (Bv m 0 n n Y 0 0 + Bv m 0 n n Y 1 1) (g • m.Ψ)
  --> this : 0 ≤ inner ℝ (Bv m 0 n n Y 0 0 + Bv m 0 n n Y 1 1) (Bv m 0 n n Y 0 0 + Bv m 0 n n Y 1 1) + 2 * inner ℝ (Bv m 0 n n Y 0 0 + Bv m 0 n n Y 1 1) (g • m.Ψ) + inner ℝ (g • m.Ψ) (g • m.Ψ)
  rw [← Xs_eq] at this
  --> this : 0 ≤ Gn m 0 n n Y + Gx m 0 n n Y + … + inner ℝ (g • m.Ψ) (g • m.Ψ)
  have e : inner ℝ (Bv m 0 n n Y 0 0 + Bv m 0 n n Y 1 1) m.Ψ = S2 n n Y (g1 m) := by
    simp only [Bv, inner_add_left, sum_inner, real_inner_smul_left, m.adjoint, S2, g1, sum2, γ, zero_add, mul_add, sum_add_distrib]
  simpa only [real_inner_smul_left, real_inner_smul_right, e, m.normal, mul_one] using this
lemma wcs (w : ℕ → ℝ) (hw : ∀ j, 0 < w j) (h : ∑ j ∈ range n, 1 / w j ≤ 1) (v : ℕ → Fock) :
    inner ℝ (∑ j ∈ range n, v j) (∑ j ∈ range n, v j) ≤ ∑ j ∈ range n, w j * inner ℝ (v j) (v j) := by
  set S := ∑ j ∈ range n, v j with hS
  --> ⊢ inner ℝ S S ≤ ∑ j ∈ range n, w j * inner ℝ (v j) (v j)
  have : ∑ j ∈ range n, 2*inner ℝ (v j) S ≤ ∑ j ∈ range n, (w j * inner ℝ (v j) (v j) + 1/w j * inner ℝ S S) := slr fun j _ => by
    --> j : ℕ;  x✝ : j < n  ⊢ 2 * inner ℝ (v j) S ≤ w j * inner ℝ (v j) (v j) + 1 / w j * inner ℝ S S
    have := isq1 (w j • v j) S; have p := hw j
    --> this : 0 ≤ inner ℝ (w j • v j) (w j • v j) - 2 * inner ℝ (w j • v j) S + inner ℝ S S;  p : 0 < w j
    simp only [real_inner_smul_left, real_inner_smul_right] at this
    --> this : 0 ≤ w j * (w j * inner ℝ (v j) (v j)) - 2 * (w j * inner ℝ (v j) S) + inner ℝ S S
    field_simp; /-> ⊢ 2 * inner ℝ (v j) S * w j ≤ w j ^ 2 * inner ℝ (v j) (v j) + inner ℝ S S -/ linarith
  rw [← mul_sum, ← sum_inner, sum_add_distrib, ← sum_mul] at this
  --> this : 2 * inner ℝ (∑ i ∈ range n, v i) S ≤ ∑ x ∈ range n, w x * inner ℝ (v x) (v x) + (∑ i ∈ range n, 1 / w i) * inner ℝ S S
  nlinarith [real_inner_self_nonneg (x := S)]
def lv (R : ℕ → ℝ) (s : ℕ) : Fock := ∑ p ∈ range k, R p • m.a (so (o+p) s) m.Ψ
lemma lv_sq (R) : ∑ s ∈ range 2, inner ℝ (lv m o k R s) (lv m o k R s) = S2 k k (fun p q => R p * R q) fun b c => g1 m (o+b) (o+c) := by
  simp only [lv, sum_inner, inner_sum, real_inner_smul_left, real_inner_smul_right, S2, g1, γ]; /-> ⊢ ∑ s ∈ range 2, ∑ x ∈ range k, ∑ x_1 ∈ range k, R x * (R x_1 * inner ℝ ((m.a (so (o + x_1) s)) m.Ψ) ((m.a (so (o + x) s)) m.Ψ)) = ∑ i ∈ range k, ∑ j ∈ range k, R i * R j * ∑ s ∈ range 2, inner ℝ ((m.a (so (o + i) s)) m.Ψ) ((m.a (so (o + j) s)) m.Ψ) -/ sums
def Gw (w : ℕ → ℝ) := S2 k k (fun b c => ∑ j ∈ range n, w j * (Y b j * Y c j)) fun b c => g1 m (o+b) (o+c)
lemma X_le (w : ℕ → ℝ) (hw : ∀ j, 0 < w j) (h : ∑ j ∈ range n, 1 / w j ≤ 1) :
    Gn m o k n Y + Gx m o k n Y ≤ 2*Gw m o k n Y w ∧ 3/2*Gn m o k n Y - Gd m o k n Y - 1/2*Gx m o k n Y ≤ 2*Gw m o k n Y w := by
  have B (s t) : inner ℝ (Bv m o k n Y s t) (Bv m o k n Y s t) ≤ ∑ j ∈ range n, w j * inner ℝ (lv m o k (Y · j) t) (lv m o k (Y · j) t) := by
    have : Bv m o k n Y s t = ∑ j ∈ range n, m.c (so j s) (lv m o k (Y · j) t) := by
      rw [Bv, sum_comm]; /-> ⊢ ∑ y ∈ range n, ∑ x ∈ range k, Y x y • (m.c (so y s)) ((m.a (so (o + x) t)) m.Ψ) = … -/ simp only [lv, map_sum, map_smul]
    rw [this]; refine (wcs n w hw h _).trans (slr fun j _ => mul_le_mul_of_nonneg_left ?_ (hw j).le)
    --> j : ℕ;  x✝ : j < n
    --> ⊢ inner ℝ ((m.c (so j s)) (lv m o k (fun x => Y x j) t)) ((m.c (so j s)) (lv m o k (fun x => Y x j) t)) ≤ …
    rw [m.inner_c, δ, if_pos rfl, one_mul]; /-> ⊢ … - inner ℝ ((m.a (so j s)) (lv m o k (fun x => Y x j) t)) ((m.a (so j s)) (lv m o k (fun x => Y x j) t)) ≤ inner ℝ (lv m o k (fun x => Y x j) t) (lv m o k (fun x => Y x j) t) -/ exact sub_le_self _ real_inner_self_nonneg
  have e : Gw m o k n Y w = ∑ j ∈ range n, w j * ∑ t ∈ range 2, inner ℝ (lv m o k (Y · j) t) (lv m o k (Y · j) t) := by
    simp only [lv_sq, Gw, S2_sum, S2_mul]
  have a := Xs_eq m o k n Y; have b := Xd_eq m o k n Y
  --> a : Gn m o k n Y + Gx m o k n Y = inner ℝ (Bv m o k n Y 0 0 + Bv m o k n Y 1 1) (Bv m o k n Y 0 0 + Bv m o k n Y 1 1)
  --> b : 2 * Gn m o k n Y - Gd m o k n Y = ∑ s ∈ range 2, ∑ t ∈ range 2, inner ℝ (Bv m o k n Y s t) (Bv m o k n Y s t)
  simp only [sum2, isq, mul_add, sum_add_distrib] at a b e
  --> a : Gn m o k n Y + Gx m o k n Y = inner ℝ (Bv m o k n Y 0 0) (Bv m o k n Y 0 0) + 2 * inner ℝ (Bv m o k n Y 0 0) (Bv m o k n Y 1 1) + inner ℝ (Bv m o k n Y 1 1) (Bv m o k n Y 1 1)
  --> b : 2 * Gn m o k n Y - Gd m o k n Y = inner ℝ (Bv m o k n Y 0 0) (Bv m o k n Y 0 0) + inner ℝ (Bv m o k n Y 1 0) (Bv m o k n Y 1 0) + (inner ℝ (Bv m o k n Y 0 1) (Bv m o k n Y 0 1) + inner ℝ (Bv m o k n Y 1 1) (Bv m o k n Y 1 1))
  --> e : Gw m o k n Y w = ∑ x ∈ range n, w x * inner ℝ (lv m o k (fun x_1 => Y x_1 x) 0) (lv m o k (fun x_1 => Y x_1 x) 0) + ∑ x ∈ range n, w x * inner ℝ (lv m o k (fun x_1 => Y x_1 x) 1) (lv m o k (fun x_1 => Y x_1 x) 1)
  constructor <;> linarith [isq1 (Bv m o k n Y 0 0) (Bv m o k n Y 1 1), isq0 (Bv m o k n Y 0 0) (Bv m o k n Y 1 1), B 0 0, B 0 1, B 1 0, B 1 1]
def Gp := S4 n n n n (fun i j k l => Y i j * Y k l) (g2 m)
lemma Qpos : 0 ≤ Gp m n Y + ∑ i ∈ range n, ∑ j ∈ range n, Y i j * (4*Y i j - 2*Y j i)
    - S2 n n (fun j l => ∑ i ∈ range n, (Y i j * (2*Y i l - Y l i) + Y j i * (2*Y l i - Y i l))) (g1 m) := by
  have h : 0 ≤ ∑ s ∈ range 2, ∑ t ∈ range 2, inner ℝ (∑ i ∈ range n, ∑ j ∈ range n, Y i j • m.c (so i s) (m.c (so j t) m.Ψ)) (∑ i ∈ range n, ∑ j ∈ range n, Y i j • m.c (so i s) (m.c (so j t) m.Ψ)) :=
    sum_nonneg fun _ _ => sum_nonneg fun _ _ => real_inner_self_nonneg
  let S (K : ℕ → ℕ → ℕ → ℕ → ℝ) := ∑ i ∈ range n, ∑ j ∈ range n, ∑ k ∈ range n, ∑ l ∈ range n, Y i j * Y k l * K i j k l
  have e : 0 ≤ S (g2 m) + (S (fun i j k l => 4*(δ i k*δ j l)) - S (fun i j k l => 2*(δ i l*δ j k))) -
     ((S (fun i j k l => 2*δ i k*g1 m j l) - S (fun i j k l => δ i l*g1 m j k)) + (S (fun i j k l => 2*δ j l*g1 m i k) - S (fun i j k l => δ j k*g1 m i l))) := by
    refine h.trans_eq ?_
    --> ⊢ ∑ s ∈ range 2, ∑ t ∈ range 2, inner ℝ (∑ i ∈ range n, ∑ j ∈ range n, Y i j • (m.c (so i s)) ((m.c (so j t)) m.Ψ)) (∑ i ∈ range n, ∑ j ∈ range n, Y i j • (m.c (so i s)) ((m.c (so j t)) m.Ψ)) = …
    simp only [sum2, ip2, S]; simp only [← sum_add_distrib, ← sum_sub_distrib]
    refine sc fun i => sc fun j => sc fun k => sc fun l => ?_
    --> i j k l : ℕ  ⊢ (long)
    rw [g2c, g1c m j l, g1c m j k, g1c m i k, g1c m i l]
    simp only [m.Q, g2, g1, sum2, d00, d01, d10]; ring
  refine e.trans_eq ?_
  --> ⊢ S (g2 m) + ((S fun i j k l => 4 * (δ i k * δ j l)) - S fun i j k l => 2 * (δ i l * δ j k)) - (((S fun i j k l => 2 * δ i k * g1 m j l) - S fun i j k l => δ i l * g1 m j k) + ((S fun i j k l => 2 * δ j l * g1 m i k) - S fun i j k l => δ j k * g1 m i l)) = …
  simp only [S, S2, mul_sub, sub_mul, add_mul, sum_add_distrib, sum_sub_distrib]
  refine congrArg₂ _ (congrArg₂ _ rfl (congrArg₂ _ ?_ ?_)) (congrArg₂ _ (congrArg₂ _ ?_ ?_) (congrArg₂ _ ?_ ?_)) <;> dels <;> sums
lemma Ppos : psd (n*n) fun a b => g2 m (a/n) (a%n) (b/n) (b%n) := by
  simp only [g2, sum2, Γ]
  exact psd_add (psd_add (Fock.psd_inner _ _) (Fock.psd_inner _ _)) (psd_add (Fock.psd_inner _ _) (Fock.psd_inner _ _))
end
variable (T : ℕ → ℕ → ℕ → ℝ)
def ov1 (s b i j : ℕ) : Fock := m.c (so b 0) (m.a (so j 0) (m.a (so i s) m.Ψ)) + m.c (so b 1) (m.a (so j 1) (m.a (so i s) m.Ψ))
def ov2 (s b i j : ℕ) : Fock := m.c (so i s) (m.c (so j 0) (m.a (so b 0) m.Ψ)) + m.c (so i s) (m.c (so j 1) (m.a (so b 1) m.Ψ))
def Ov (v : ℕ → ℕ → ℕ → Fock) : Fock := ∑ b ∈ range k, ∑ i ∈ range n, ∑ j ∈ range n, T b i j • v (o+b) i j
lemma ac0 (b i j c k l) : ∑ s ∈ range 2, (inner ℝ (ov1 m s b i j) (ov1 m s c k l) + inner ℝ (ov2 m s b i j) (ov2 m s c k l)) =
    δ b c * g2 m i j k l + (2*δ i k*δ j l - δ i l*δ j k) * g1 m b c + 2*δ i k*g2 m b l j c - δ j l*g2 m b k c i - δ i l*g2 m b k j c - δ j k*g2 m b l i c := by
  have h (p q r s t u) := eq_sub_of_add_eq (m.T2 p q r s t u)
  --> h : ∀ (p q r s t u : ℕ), inner ℝ ((m.c r) ((m.a q) ((m.a p) m.Ψ))) ((m.c u) ((m.a t) ((m.a s) m.Ψ))) = δ r u * m.Γ p q s t + (δ p s * δ q t - δ p t * δ q s) * m.γ r u - δ p s * m.Γ r t u q - δ q t * m.Γ r s u p + δ p t * m.Γ r s u q + δ q s * m.Γ r t u p - inner ℝ ((m.c p) ((m.c q) ((m.a r) m.Ψ))) ((m.c s) ((m.c t) ((m.a u) m.Ψ)))
  rw [g2x m b l j c, g2x m b k j c, g2x m b l i c]
  --> ⊢ … = … + 2 * δ i k * -∑ s ∈ range 2, ∑ t ∈ range 2, m.Γ (so b s) (so l t) (so c t) (so j s) - δ j l * g2 m b k c i - δ i l * -∑ s ∈ range 2, ∑ t ∈ range 2, m.Γ (so b s) (so k t) (so c t) (so j s) - δ j k * -∑ s ∈ range 2, ∑ t ∈ range 2, m.Γ (so b s) (so l t) (so c t) (so i s)
  simp only [sum2, ov1, ov2, inner_add_left, inner_add_right, h, g2, g1, d00, d01, d10]; ring
def UU (i b j : ℕ) := T b i j - 1/2 * T b j i
def Gu := S2 k k (fun b c => ∑ i ∈ range n, ∑ j ∈ range n, T b i j * UU T i c j) fun b c => g1 m (o+b) (o+c)
def AC := ∑ b ∈ range k, Gp m n (T b) + 2 * Gu m o k n T + ∑ i ∈ range n,
  (2 * Gx m o k n (UU T i) - 1/2 * Gx m o k n (T · · i) - Gd m o k n (T · · i))
lemma ac1 : ∑ s ∈ range 2, (inner ℝ (Ov o k n T (ov1 m s)) (Ov o k n T (ov1 m s)) + inner ℝ (Ov o k n T (ov2 m s)) (Ov o k n T (ov2 m s))) = AC m o k n T := by
  let S (K : ℕ → ℕ → ℕ → ℕ → ℕ → ℕ → ℝ) := ∑ b ∈ range k, ∑ i ∈ range n, ∑ j ∈ range n, ∑ c ∈ range k, ∑ p ∈ range n, ∑ l ∈ range n, T b i j * T c p l * K (o+b) i j (o+c) p l
  let X (K : ℕ → ℕ → ℕ → ℕ → ℕ → ℝ) := ∑ i ∈ range n, ∑ b ∈ range k, ∑ l ∈ range n, ∑ j ∈ range n, ∑ c ∈ range k, K i b l j c * g2 m (o+b) l j (o+c)
  have e1 : S (fun b i j c k l => δ b c * g2 m i j k l) = ∑ b ∈ range k, Gp m n (T b) := by simp only [S, Gp, S4]; /-> ⊢ ∑ x ∈ range k, ∑ x_1 ∈ range n, ∑ x_2 ∈ range n, ∑ x_3 ∈ range k, ∑ x_4 ∈ range n, ∑ x_5 ∈ range n, T x x_1 x_2 * T x_3 x_4 x_5 * (δ (o + x) (o + x_3) * g2 m x_1 x_2 x_4 x_5) = ∑ b ∈ range k, ∑ x ∈ range n, ∑ x_1 ∈ range n, ∑ x_2 ∈ range n, ∑ x_3 ∈ range n, T b x x_1 * T b x_2 x_3 * g2 m x x_1 x_2 x_3 -/ dels
  have e2 : S (fun b i j c k l => 2*δ i k*δ j l* g1 m b c) - S (fun b i j c k l => δ i l*δ j k* g1 m b c) = 2*Gu m o k n T := by
    simp only [S, Gu, S2, UU]; dels; simp only [← sum_sub_distrib]; /-> ⊢ ∑ x, ∑ x_1, ∑ x_2, ∑ x_3, (T ↑x ↑x_1 ↑x_2 * T ↑x_3 ↑x_1 ↑x_2 * (2 * g1 m (o + ↑x) (o + ↑x_3)) - T ↑x ↑x_1 ↑x_2 * T ↑x_3 ↑x_2 ↑x_1 * g1 m (o + ↑x) (o + ↑x_3)) = 2 * ∑ i, ∑ i_1, (∑ i_2, ∑ i_3, T ↑i ↑i_2 ↑i_3 * (T ↑i_1 ↑i_2 ↑i_3 - 1 / 2 * T ↑i_1 ↑i_3 ↑i_2)) * g1 m (o + ↑i) (o + ↑i_1) -/ sums
  have e3 : S (fun b i j c k l => δ j l*g2 m b k c i) = ∑ i ∈ range n, Gd m o k n (T · · i) := by simp only [S, Gd, S4]; dels; /-> ⊢ ∑ x, ∑ x_1, ∑ x_2, ∑ x_3, ∑ x_4, T ↑x ↑x_1 ↑x_2 * T ↑x_3 ↑x_4 ↑x_2 * g2 m (o + ↑x) (↑x_4) (o + ↑x_3) ↑x_1 = ∑ i, ∑ i_1, ∑ i_2, ∑ i_3, ∑ i_4, T ↑i_1 ↑i_4 ↑i * T ↑i_3 ↑i_2 ↑i * g2 m (o + ↑i_1) (↑i_2) (o + ↑i_3) ↑i_4 -/ sums
  have e4 : S (fun b i j c k l => 2*δ i k*g2 m b l j c) = X fun i b l j c => 2*T b i j*T c i l := by simp only [S, X]; dels; /-> ⊢ ∑ x, ∑ x_1, ∑ x_2, ∑ x_3, ∑ x_4, T ↑x ↑x_1 ↑x_2 * T ↑x_3 ↑x_1 ↑x_4 * (2 * g2 m (o + ↑x) (↑x_4) (↑x_2) (o + ↑x_3)) = ∑ i, ∑ i_1, ∑ i_2, ∑ i_3, ∑ i_4, 2 * T ↑i_1 ↑i ↑i_3 * T ↑i_4 ↑i ↑i_2 * g2 m (o + ↑i_1) (↑i_2) (↑i_3) (o + ↑i_4) -/ sums
  have e5 : S (fun b i j c k l => δ i l*g2 m b k j c) = X fun i b l j c => T b i j*T c l i := by simp only [S, X]; dels; /-> ⊢ ∑ x, ∑ x_1, ∑ x_2, ∑ x_3, ∑ x_4, T ↑x ↑x_1 ↑x_2 * T ↑x_3 ↑x_4 ↑x_1 * g2 m (o + ↑x) (↑x_4) (↑x_2) (o + ↑x_3) = ∑ i, ∑ i_1, ∑ i_2, ∑ i_3, ∑ i_4, T ↑i_1 ↑i ↑i_3 * T ↑i_4 ↑i_2 ↑i * g2 m (o + ↑i_1) (↑i_2) (↑i_3) (o + ↑i_4) -/ sums
  have e6 : S (fun b i j c k l => δ j k*g2 m b l i c) = X fun i b l j c => T b j i*T c i l := by simp only [S, X]; dels; /-> ⊢ ∑ x, ∑ x_1, ∑ x_2, ∑ x_3, ∑ x_4, T ↑x ↑x_1 ↑x_2 * T ↑x_3 ↑x_2 ↑x_4 * g2 m (o + ↑x) (↑x_4) (↑x_1) (o + ↑x_3) = ∑ i, ∑ i_1, ∑ i_2, ∑ i_3, ∑ i_4, T ↑i_1 ↑i_3 ↑i * T ↑i_4 ↑i ↑i_2 * g2 m (o + ↑i_1) (↑i_2) (↑i_3) (o + ↑i_4) -/ sums
  have e7 : ∑ i ∈ range n, (2 * Gx m o k n (UU T i) - 1/2 * Gx m o k n (T · · i)) = (X fun i b l j c => 2*T b i j*T c i l) - (X fun i b l j c => T b i j*T c l i) - X fun i b l j c => T b j i*T c i l := by
    simp only [X, Gx, S4, UU, mul_sum, ← sum_sub_distrib]; sums0
  rw [AC, sum_sub_distrib, e7, ← e1, ← e2, ← e3, ← e4, ← e5, ← e6]
  --> ⊢ … = (S fun b i j c k l => δ b c * g2 m i j k l) + ((S fun b i j c k l => 2 * δ i k * δ j l * g1 m b c) - S fun b i j c k l => δ i l * δ j k * g1 m b c) + ((((S fun b i j c k l => 2 * δ i k * g2 m b l j c) - S fun b i j c k l => δ i l * g2 m b k j c) - S fun b i j c k l => δ j k * g2 m b l i c) - S fun b i j c k l => δ j l * g2 m b k c i)
  simp only [sum2, Ov, sum_inner]; simp only [inner_sum, real_inner_smul_left, real_inner_smul_right, S, ← sum_add_distrib, ← sum_sub_distrib]
  refine sc fun b => sc fun i => sc fun j => sc fun c => sc fun p => sc fun l => ?_
  --> b i j c p l : ℕ  ⊢ (long)
  have := ac0 m (o+b) i j (o+c) p l; rw [sum2] at this
  linear_combination T b i j * T c p l * this
lemma cr1 (p) : ∑ s ∈ range 2, inner ℝ (Ov o k n T (ov1 m s)) (m.a (so p s) m.Ψ) = ∑ b ∈ range k, ∑ i ∈ range n, ∑ j ∈ range n, T b i j * g2 m p (o+b) i j := by
  simp only [sum2, Ov, sum_inner, real_inner_smul_left, ← sum_add_distrib]
  --> ⊢ ∑ x ∈ range k, ∑ x_1 ∈ range n, ∑ x_2 ∈ range n, (T x x_1 x_2 * inner ℝ (ov1 m 0 (o + x) x_1 x_2) ((m.a (so p 0)) m.Ψ) + T x x_1 x_2 * inner ℝ (ov1 m 1 (o + x) x_1 x_2) ((m.a (so p 1)) m.Ψ)) = …
  refine sc fun b => sc fun i => sc fun j => ?_
  --> b i j : ℕ
  --> ⊢ T b i j * inner ℝ (ov1 m 0 (o + b) i j) ((m.a (so p 0)) m.Ψ) + T b i j * inner ℝ (ov1 m 1 (o + b) i j) ((m.a (so p 1)) m.Ψ) = T b i j * g2 m p (o + b) i j
  rw [g2c]; simp only [ov1, inner_add_left, m.adjoint, g2, sum2, Γ]; ring
lemma cr2 (p b i j) : ∑ s ∈ range 2, inner ℝ (ov2 m s b i j) (m.c (so p s) m.Ψ) = 2*δ i p*g1 m b j - δ j p*g1 m b i - g2 m p b i j := by
  have h (i j b p) : inner ℝ (m.c i (m.c j (m.a b m.Ψ))) (m.c p m.Ψ) = δ i p * m.γ b j - δ j p * m.γ b i - m.Γ p b i j := by
    rw [m.inner_c, m.ac, inner_sub_left, real_inner_smul_left, m.adjoint, m.adjoint, m.aa p b, inner_neg_left, δ_comm p j]; simp only [γ, Γ]; /-> ⊢ δ i p * inner ℝ ((m.a b) m.Ψ) ((m.a j) m.Ψ) - (δ j p * inner ℝ ((m.a b) m.Ψ) ((m.a i) m.Ψ) - -inner ℝ ((m.a b) ((m.a p) m.Ψ)) ((m.a j) ((m.a i) m.Ψ))) = δ i p * inner ℝ ((m.a b) m.Ψ) ((m.a j) m.Ψ) - δ j p * inner ℝ ((m.a b) m.Ψ) ((m.a i) m.Ψ) - inner ℝ ((m.a b) ((m.a p) m.Ψ)) ((m.a j) ((m.a i) m.Ψ)) -/ ring
  simp only [sum2, ov2, inner_add_left, h, g1, g2, d00, d01, d10]; ring
lemma sosQ (p) (d : ℝ) (w : ℕ → ℕ → ℝ) (hw : ∀ i j, 0 < w i j) (h : ∀ i < n, ∑ j ∈ range n, 1 / w i j ≤ 1) :
    0 ≤ ∑ b ∈ range k, Gp m n (T b) + 2 * (d * ∑ b ∈ range k, ∑ i ∈ range n, ∑ j ∈ range n, T b i j * g2 m p (o+b) i j) + d*d*g1 m p p +
      S2 k k (fun b c => ∑ i ∈ range n, ∑ j ∈ range n, T b i j * ((4*w i j + 3*w j i - 2) * T c i j + (1 - 2*w i j - 2*w j i) * T c j i)) fun b c => g1 m (o+b) (o+c) := by
  have a := ac1 m o k n T
  --> a : ∑ s ∈ range 2, (inner ℝ (Ov o k n T (ov1 m s)) (Ov o k n T (ov1 m s)) + inner ℝ (Ov o k n T (ov2 m s)) (Ov o k n T (ov2 m s))) = AC m o k n T
  have c := cr1 m o k n T p
  --> c : ∑ s ∈ range 2, inner ℝ (Ov o k n T (ov1 m s)) ((m.a (so p s)) m.Ψ) = ∑ b ∈ range k, ∑ i ∈ range n, ∑ j ∈ range n, T b i j * g2 m p (o + b) i j
  have q (s) := isq0 (Ov o k n T (ov1 m s)) (d • m.a (so p s) m.Ψ)
  --> q : ∀ (s : ℕ), 0 ≤ inner ℝ (Ov o k n T (ov1 m s)) (Ov o k n T (ov1 m s)) + 2 * inner ℝ (Ov o k n T (ov1 m s)) (d • (m.a (so p s)) m.Ψ) + inner ℝ (d • (m.a (so p s)) m.Ψ) (d • (m.a (so p s)) m.Ψ)
  simp only [real_inner_smul_left, real_inner_smul_right] at q
  --> q : ∀ (s : ℕ), 0 ≤ … + 2 * (d * inner ℝ (Ov o k n T (ov1 m s)) ((m.a (so p s)) m.Ψ)) + d * (d * inner ℝ ((m.a (so p s)) m.Ψ) ((m.a (so p s)) m.Ψ))
  have r (s) := real_inner_self_nonneg (x := Ov o k n T (ov2 m s))
  --> r : ∀ (s : ℕ), 0 ≤ inner ℝ (Ov o k n T (ov2 m s)) (Ov o k n T (ov2 m s))
  have l : ∑ i ∈ range n, (2 * Gx m o k n (UU T i) - 1/2 * Gx m o k n (T · · i) - Gd m o k n (T · · i)) ≤
      ∑ i ∈ range n, (4*Gw m o k n (UU T i) (w i) + 2*Gw m o k n (T · · i) (w i) - 2*Gn m o k n (UU T i) - 3/2*Gn m o k n (T · · i)) := slr fun i hi => by
    --> i : ℕ;  hi : i < n
    --> ⊢ ((2 * Gx m o k n (UU T i) - 1 / 2 * Gx m o k n fun x1 x2 => T x1 x2 i) - Gd m o k n fun x1 x2 => T x1 x2 i) ≤ 4 * Gw m o k n (UU T i) (w i) + 2 * Gw m o k n (fun x1 x2 => T x1 x2 i) (w i) - 2 * Gn m o k n (UU T i) - 3 / 2 * Gn m o k n fun x1 x2 => T x1 x2 i
    linarith [(X_le m o k n (UU T i) _ (hw i) (h i hi)).1, (X_le m o k n (T · · i) _ (hw i) (h i hi)).2]
  have e : 2*Gu m o k n T + ∑ i ∈ range n, (4*Gw m o k n (UU T i) (w i) + 2*Gw m o k n (T · · i) (w i) - 2*Gn m o k n (UU T i) - 3/2*Gn m o k n (T · · i)) =
      S2 k k (fun b c => ∑ i ∈ range n, ∑ j ∈ range n, T b i j * ((4*w i j + 3*w j i - 2) * T c i j + (1 - 2*w i j - 2*w j i) * T c j i)) fun b c => g1 m (o+b) (o+c) := by
    simp only [Gu, Gw, Gn, ← S2_mul, ← S2_add, ← S2_sub, ← S2_sum]
    --> ⊢ (S2 k k (fun i j => 2 * ∑ i_1 ∈ range n, ∑ j_1 ∈ range n, T i i_1 j_1 * UU T i_1 j j_1 + ∑ x ∈ range n, (4 * ∑ j_1 ∈ range n, w x j_1 * (UU T x i j_1 * UU T x j j_1) + 2 * ∑ x_1 ∈ range n, w x x_1 * (T i x_1 x * T j x_1 x) - 2 * ∑ j_1 ∈ range n, UU T x i j_1 * UU T x j j_1 - 3 / 2 * ∑ x_1 ∈ range n, T i x_1 x * T j x_1 x)) fun b c => g1 m (o + b) (o + c)) = …
    congr 1; ext b c
    --> b c : ℕ
    --> ⊢ 2 * ∑ i ∈ range n, ∑ j ∈ range n, T b i j * UU T i c j + ∑ x ∈ range n, (4 * ∑ j ∈ range n, w x j * (UU T x b j * UU T x c j) + 2 * ∑ x_1 ∈ range n, w x x_1 * (T b x_1 x * T c x_1 x) - 2 * ∑ j ∈ range n, UU T x b j * UU T x c j - 3 / 2 * ∑ x_1 ∈ range n, T b x_1 x * T c x_1 x) = …
    simp only [mul_sum, ← sum_add_distrib, ← sum_sub_distrib, UU]
    --> ⊢ ∑ x ∈ range n, ∑ x_1 ∈ range n, (2 * (T b x x_1 * (T c x x_1 - 1 / 2 * T c x_1 x)) + (4 * (w x x_1 * ((T b x x_1 - 1 / 2 * T b x_1 x) * (T c x x_1 - 1 / 2 * T c x_1 x))) + 2 * (w x x_1 * (T b x_1 x * T c x_1 x)) - 2 * ((T b x x_1 - 1 / 2 * T b x_1 x) * (T c x x_1 - 1 / 2 * T c x_1 x)) - 3 / 2 * (T b x_1 x * T c x_1 x))) = …
    rw [sum_tri, sum_tri]; sums0
  rw [← e, ← c, g1]; simp only [sum2, γ, AC] at a ⊢
  --> a : inner ℝ (Ov o k n T (ov1 m 0)) (Ov o k n T (ov1 m 0)) + inner ℝ (Ov o k n T (ov2 m 0)) (Ov o k n T (ov2 m 0)) + (inner ℝ (Ov o k n T (ov1 m 1)) (Ov o k n T (ov1 m 1)) + inner ℝ (Ov o k n T (ov2 m 1)) (Ov o k n T (ov2 m 1))) = ∑ b ∈ range k, Gp m n (T b) + 2 * Gu m o k n T + ∑ i ∈ range n, ((2 * Gx m o k n (UU T i) - 1 / 2 * Gx m o k n fun x1 x2 => T x1 x2 i) - Gd m o k n fun x1 x2 => T x1 x2 i)
  --> ⊢ (long)
  linarith [q 0, q 1, r 0, r 1]
lemma sosP (R L : ℕ → ℝ) : 0 ≤ AC m 0 n n T + 2 * S4 k n n n (fun p b i j => R p * T b i j) (g2 m) + S2 k k (fun p q => R p * R q) (g1 m)
    + 4 * S2 n n (fun b j => ∑ i ∈ range n, L i * UU T i b j) (g1 m) - 2 * S4 n n n n (fun p b i j => L p * T b i j) (g2 m)
    + 2 * ∑ p ∈ range n, L p * L p - S2 n n (fun p q => L p * L q) (g1 m) := by
  let v (s) : Fock := ∑ p ∈ range n, L p • m.c (so p s) m.Ψ
  have a := ac1 m 0 n n T
  --> a : ∑ s ∈ range 2, (inner ℝ (Ov 0 n n T (ov1 m s)) (Ov 0 n n T (ov1 m s)) + inner ℝ (Ov 0 n n T (ov2 m s)) (Ov 0 n n T (ov2 m s))) = AC m 0 n n T
  have b := lv_sq m 0 k R
  --> b : ∑ s ∈ range 2, inner ℝ (lv m 0 k R s) (lv m 0 k R s) = S2 k k (fun p q => R p * R q) fun b c => g1 m (0 + b) (0 + c)
  have c : ∑ s ∈ range 2, inner ℝ (Ov 0 n n T (ov1 m s)) (lv m 0 k R s) = S4 k n n n (fun p b i j => R p * T b i j) (g2 m) := by
    simp only [lv, inner_sum, real_inner_smul_right]; rw [sum_comm]; simp only [← mul_sum, cr1, S4, zero_add]; /-> ⊢ ∑ x ∈ range k, R x * ∑ x_1 ∈ range n, ∑ x_2 ∈ range n, ∑ x_3 ∈ range n, T x_1 x_2 x_3 * g2 m x x_1 x_2 x_3 = ∑ x ∈ range k, ∑ x_1 ∈ range n, ∑ x_2 ∈ range n, ∑ x_3 ∈ range n, R x * T x_1 x_2 x_3 * g2 m x x_1 x_2 x_3 -/ sums
  have d : ∑ s ∈ range 2, inner ℝ (Ov 0 n n T (ov2 m s)) (v s) = 2*S2 n n (fun b j => ∑ i ∈ range n, L i * UU T i b j) (g1 m) - S4 n n n n (fun p b i j => L p * T b i j) (g2 m) := by
    trans ∑ p ∈ range n, ∑ b ∈ range n, ∑ i ∈ range n, ∑ j ∈ range n, L p * T b i j * ∑ s ∈ range 2, inner ℝ (ov2 m s b i j) (m.c (so p s) m.Ψ)
    --> ⊢ … = ∑ p ∈ range n, ∑ b ∈ range n, ∑ i ∈ range n, ∑ j ∈ range n, L p * T b i j * ∑ s ∈ range 2, inner ℝ (ov2 m s b i j) ((m.c (so p s)) m.Ψ)
    · simp only [v, Ov, inner_sum]; simp only [sum_inner, real_inner_smul_left, real_inner_smul_right, zero_add]; /-> ⊢ ∑ x ∈ range 2, ∑ x_1 ∈ range n, ∑ x_2 ∈ range n, ∑ x_3 ∈ range n, ∑ x_4 ∈ range n, L x_1 * (T x_2 x_3 x_4 * inner ℝ (ov2 m x x_2 x_3 x_4) ((m.c (so x_1 x)) m.Ψ)) = … -/ sums
    --> ⊢ ∑ p ∈ range n, ∑ b ∈ range n, ∑ i ∈ range n, ∑ j ∈ range n, L p * T b i j * ∑ s ∈ range 2, inner ℝ (ov2 m s b i j) ((m.c (so p s)) m.Ψ) = …
    simp only [cr2, S2, UU, mul_sub, sub_mul, sum_sub_distrib]
    refine congrArg₂ _ (congrArg₂ _ ?_ ?_) rfl <;> dels <;> sums
  have e : ∑ s ∈ range 2, inner ℝ (v s) (v s) = 2 * ∑ p ∈ range n, L p * L p - S2 n n (fun p q => L p * L q) (g1 m) := by
    trans ∑ p ∈ range n, ∑ q ∈ range n, L p * L q * (2*δ q p - g1 m p q)
    --> ⊢ ∑ s ∈ range 2, inner ℝ (v s) (v s) = ∑ p ∈ range n, ∑ q ∈ range n, L p * L q * (2 * δ q p - g1 m p q)
    · simp only [v, inner_sum, sum2]; simp only [sum_inner, real_inner_smul_left, real_inner_smul_right, m.inner_c, m.normal, d00, g1, γ, sum2, ← sum_add_distrib]; /-> ⊢ ∑ x ∈ range n, ∑ x_1 ∈ range n, (L x * (L x_1 * (δ x_1 x * 1 - inner ℝ ((m.a (so x 0)) m.Ψ) ((m.a (so x_1 0)) m.Ψ))) + L x * (L x_1 * (δ x_1 x * 1 - inner ℝ ((m.a (so x 1)) m.Ψ) ((m.a (so x_1 1)) m.Ψ)))) = ∑ x ∈ range n, ∑ x_1 ∈ range n, L x * L x_1 * (2 * δ x_1 x - (inner ℝ ((m.a (so x 0)) m.Ψ) ((m.a (so x_1 0)) m.Ψ) + inner ℝ ((m.a (so x 1)) m.Ψ) ((m.a (so x_1 1)) m.Ψ))) -/ sums0
    --> ⊢ ∑ p ∈ range n, ∑ q ∈ range n, L p * L q * (2 * δ q p - g1 m p q) = …
    simp only [mul_sub, sum_sub_distrib]; refine congrArg₂ _ ?_ rfl; dels; /-> ⊢ ∑ x, L ↑x * L ↑x * 2 = 2 * ∑ i, L ↑i * L ↑i -/ sums
  simp only [sum2, zero_add] at a b c d e
  --> a : inner ℝ (Ov 0 n n T (ov1 m 0)) (Ov 0 n n T (ov1 m 0)) + inner ℝ (Ov 0 n n T (ov2 m 0)) (Ov 0 n n T (ov2 m 0)) + (inner ℝ (Ov 0 n n T (ov1 m 1)) (Ov 0 n n T (ov1 m 1)) + inner ℝ (Ov 0 n n T (ov2 m 1)) (Ov 0 n n T (ov2 m 1))) = AC m 0 n n T
  --> b : inner ℝ (lv m 0 k R 0) (lv m 0 k R 0) + inner ℝ (lv m 0 k R 1) (lv m 0 k R 1) = S2 k k (fun p q => R p * R q) fun b c => g1 m b c
  --> c : inner ℝ (Ov 0 n n T (ov1 m 0)) (lv m 0 k R 0) + inner ℝ (Ov 0 n n T (ov1 m 1)) (lv m 0 k R 1) = …
  --> d : inner ℝ (Ov 0 n n T (ov2 m 0)) (v 0) + inner ℝ (Ov 0 n n T (ov2 m 1)) (v 1) = …
  --> e : inner ℝ (v 0) (v 0) + inner ℝ (v 1) (v 1) = …
  have q (s) := isq0 (Ov 0 n n T (ov1 m s)) (lv m 0 k R s)
  --> q : ∀ (s : ℕ), 0 ≤ inner ℝ (Ov 0 n n T (ov1 m s)) (Ov 0 n n T (ov1 m s)) + 2 * inner ℝ (Ov 0 n n T (ov1 m s)) (lv m 0 k R s) + inner ℝ (lv m 0 k R s) (lv m 0 k R s)
  have r (s) := isq0 (Ov 0 n n T (ov2 m s)) (v s)
  --> r : ∀ (s : ℕ), 0 ≤ inner ℝ (Ov 0 n n T (ov2 m s)) (Ov 0 n n T (ov2 m s)) + 2 * inner ℝ (Ov 0 n n T (ov2 m s)) (v s) + inner ℝ (v s) (v s)
  linarith [q 0, q 1, r 0, r 1]
end HP
end
end

-- Module So
def So.Facts : Prop :=
  (∀ «i» : ℕ, «i» < Numerics.«nP» → ((∑ «j» ∈ Finset.range Numerics.«nP», ((1 : ℝ) / (Numerics.«ww» «i» «j»))) ≤ (1 : ℝ))) ∧
  (∀ «a» : ℕ, «a» < Numerics.«nQ» → ((0 : ℝ) < (|(Numerics.«Rd» «a» (Numerics.«nP» + «a»))|))) ∧
  (Numerics.psd (Numerics.«nP» * Numerics.«nP») fun «a» «b» : ℕ => ((Numerics.«ZP» («a» / Numerics.«nP») («a» % Numerics.«nP») («b» / Numerics.«nP») («b» % Numerics.«nP»)) + (Numerics.«ZP» («a» % Numerics.«nP») («a» / Numerics.«nP») («b» % Numerics.«nP») («b» / Numerics.«nP»)))) ∧
  True
section
noncomputable section
namespace HP
open Finset QM Numerics
variable {σ cn : ℕ → ℕ} (m : SpinOrbitals σ cn)
lemma soQ (F : So.Facts) : 0 ≤ S4 nP nP nP nP ZQ (g2 m) + S4 nQ nQ nP nP (fun a b => FF (nP+a) (nP+b)) (fun a b => g2 m (nP+a) (nP+b)) + S2 nQ nQ NQ fun b c => g1 m (nP+b) (nP+c) := by
  have h := sum_nonneg (s := range nQ) fun a _ => sosQ m nP nQ nP (fun b i j => T2 i j b a) (nP+a) (dq a) ww (fun _ _ => Real.exp_pos _) F.1
  refine h.trans_eq ?_
  simp only [sum_add_distrib]; rw [add_assoc]
  refine congrArg₂ _ (congrArg₂ _ ?_ ?_) ?_
  --> ⊢ (∑ x ∈ range nQ, ∑ b ∈ range nQ, Gp m nP fun i j => T2 i j b x) = S4 nP nP nP nP ZQ (g2 m)
  · have : ZQ = fun i j k l => ∑ b ∈ range nQ, ∑ a ∈ range nQ, T2 i j b a * T2 k l b a := by
      ext i j k l; by_cases h : i < k
      --> i j k l : ℕ;  h : i < k  ⊢ ZQ i j k l = ∑ b ∈ range nQ, ∑ a ∈ range nQ, T2 i j b a * T2 k l b a
      · simp [ZQ, ZQt, h, h.not_gt, mul_comm]
      --> i j k l : ℕ;  h : ¬i < k  ⊢ ZQ i j k l = ∑ b ∈ range nQ, ∑ a ∈ range nQ, T2 i j b a * T2 k l b a
      · simp [ZQ, ZQt, h]
    simp only [this, S4_sum, Gp]; /-> ⊢ ∑ x ∈ range nQ, ∑ b ∈ range nQ, S4 nP nP nP nP (fun i j k l => T2 i j b x * T2 k l b x) (g2 m) = ∑ x ∈ range nQ, ∑ x_1 ∈ range nQ, S4 nP nP nP nP (fun i j k l => T2 i j x x_1 * T2 k l x x_1) (g2 m) -/ exact sum_comm
  --> ⊢ ∑ x ∈ range nQ, 2 * (dq x * ∑ b ∈ range nQ, ∑ i ∈ range nP, ∑ j ∈ range nP, T2 i j b x * g2 m (nP + x) (nP + b) i j) = …
  · let X (a b) := ∑ i ∈ range nP, ∑ j ∈ range nP, FF (nP+a) (nP+b) i j * g2 m (nP+a) (nP+b) i j
    have s (a b) : X b a = X a b := by simp only [X]; rw [sum_comm]; /-> ⊢ ∑ y ∈ range nP, ∑ x ∈ range nP, FF (nP + b) (nP + a) x y * g2 m (nP + b) (nP + a) x y = ∑ i ∈ range nP, ∑ j ∈ range nP, FF (nP + a) (nP + b) i j * g2 m (nP + a) (nP + b) i j -/ exact sc fun i => sc fun j => by rw [FFs, g2s]
    trans ∑ a ∈ range nQ, ∑ b ∈ range nQ, 2*dq a^2/(dq a^2+dq b^2) * X a b
    --> ⊢ … = ∑ a ∈ range nQ, ∑ b ∈ range nQ, 2 * dq a ^ 2 / (dq a ^ 2 + dq b ^ 2) * X a b
    · simp only [X, T2]; /-> ⊢ ∑ x ∈ range nQ, 2 * (dq x * ∑ b ∈ range nQ, ∑ i ∈ range nP, ∑ j ∈ range nP, FF (nP + x) (nP + b) i j * dq x / (dq x ^ 2 + dq b ^ 2) * g2 m (nP + x) (nP + b) i j) = ∑ x ∈ range nQ, ∑ x_1 ∈ range nQ, 2 * dq x ^ 2 / (dq x ^ 2 + dq x_1 ^ 2) * ∑ i ∈ range nP, ∑ j ∈ range nP, FF (nP + x) (nP + x_1) i j * g2 m (nP + x) (nP + x_1) i j -/ sums
    --> ⊢ ∑ a ∈ range nQ, ∑ b ∈ range nQ, 2 * dq a ^ 2 / (dq a ^ 2 + dq b ^ 2) * X a b = …
    change _ = ∑ a ∈ range nQ, ∑ b ∈ range nQ, X a b
    --> ⊢ … = ∑ a ∈ range nQ, ∑ b ∈ range nQ, X a b
    rw [sum_hw, sum_hw]; refine sc fun a => sc fun b => ?_
    --> a b : ℕ  ⊢ hw a b * (… + 2 * dq b ^ 2 / (dq b ^ 2 + dq a ^ 2) * X b a) = hw a b * (X a b + X b a)
    have : 0 < dq a := Real.exp_pos _
    rw [s a b]; field_simp; /-> ⊢ hw a b * 2 * X a b * (dq a ^ 2 * (dq b ^ 2 + dq a ^ 2) + dq b ^ 2 * (dq a ^ 2 + dq b ^ 2)) = hw a b * (dq a ^ 2 + dq b ^ 2) * X a b * (dq b ^ 2 + dq a ^ 2) * (1 + 1) -/ ring
  --> ⊢ (∑ x ∈ range nQ, dq x * dq x * g1 m (nP + x) (nP + x) + ∑ x ∈ range nQ, S2 nQ nQ (fun b c => ∑ i ∈ range nP, ∑ j ∈ range nP, T2 i j b x * ((4 * ww i j + 3 * ww j i - 2) * T2 i j c x + (1 - 2 * ww i j - 2 * ww j i) * T2 j i c x)) fun b c => g1 m (nP + b) (nP + c)) = …
  · unfold NQ; rw [S2_add, add_comm]; congr 1
    --> ⊢ (∑ x ∈ range nQ, …) = S2 nQ nQ (fun b c => ∑ i ∈ range nP, ∑ j ∈ range nP, ∑ a ∈ range nQ, T2 i j b a * T2w c i j a) fun b c => g1 m (nP + b) (nP + c)
    · simp only [S2_sum, T2w]; exact pull2.symm
    --> ⊢ … = S2 nQ nQ (fun b c => if b = c then dq b * dq b else 0) fun b c => g1 m (nP + b) (nP + c)
    · simp +contextual [S2]
lemma T1_eq (F : So.Facts) {a} (h : a < nQ) (b i j) : FF (nP+a) b i j = ∑ x ∈ range nQ, Ru x (nP+a) * T1 b i j x := by
  have := abs_pos.1 (F.2.1 a h)
  --> this : Rd a (nP + a) ≠ 0
  trans ∑ x ∈ range (a+1), Rd x (nP+a) * T1 b i j x
  --> ⊢ FF (nP + a) b i j = ∑ x ∈ range (a + 1), Rd x (nP + a) * T1 b i j x
  · rw [sum_range_succ, T1]; field_simp; /-> ⊢ FF (nP + a) b i j = ∑ x ∈ range a, Rd x (nP + a) * T1 b i j x + (FF (nP + a) b i j - ∑ x ∈ range a, Rd x (nP + a) * T1 b i j x) -/ ring
  --> ⊢ ∑ x ∈ range (a + 1), Rd x (nP + a) * T1 b i j x = ∑ x ∈ range nQ, Ru x (nP + a) * T1 b i j x
  rw [← sum_cut (show a+1 ≤ nQ from h)]; /-> ⊢ (∑ i_1 ∈ range nQ, if i_1 < a + 1 then Rd i_1 (nP + a) * T1 b i j i_1 else 0) = … -/ simp [Ru, Nat.lt_succ_iff]
set_option maxHeartbeats 1000000 in
lemma sos (F : So.Facts) : 0 ≤ Lam (g2 m) / 2 + S2 nB nB NN (g1 m) + csos := by
  have hQ := soQ m F
  --> hQ : 0 ≤ (S4 nP nP nP nP ZQ (g2 m) + S4 nQ nQ nP nP (fun a b => FF (nP + a) (nP + b)) fun a b => g2 m (nP + a) (nP + b)) + S2 nQ nQ NQ fun b c => g1 m (nP + b) (nP + c)
  have hP := sum_nonneg (s := range nQ) fun x _ => sosP m nB nP (fun b i j => T1 b i j x) (Ru x) (Ld x)
  have hR := sum_nonneg (s := range nR) fun x _ => add_nonneg (add_nonneg (Xs_pos m nP (Sq 0 x) (gd x)) (Xt_pos m 0 nP nP (Sq 1 x))) (Qpos m nP (Sq 2 x))
  have sw (a b) (Z : ℕ → ℕ → ℕ → ℕ → ℝ) (f g : ℕ → ℕ) : S4 a b nP nP (fun p q r s => Z q p s r) (fun p q => g2 m (f p) (g q)) = S4 b a nP nP Z (fun p q => g2 m (g p) (f q)) := by
    simp only [S4]; rw [sum_comm]; refine sc fun _ => sc fun _ => ?_
    --> ⊢ ∑ x ∈ range nP, ∑ x_1 ∈ range nP, Z x✝¹ x✝ x_1 x * g2 m (f x✝) (g x✝¹) x x_1 = ∑ x ∈ range nP, ∑ x_1 ∈ range nP, Z x✝¹ x✝ x x_1 * g2 m (g x✝¹) (f x✝) x x_1
    rw [sum_comm]; /-> ⊢ ∑ y ∈ range nP, ∑ x ∈ range nP, Z x✝¹ x✝ y x * g2 m (f x✝) (g x✝¹) x y = … -/ exact sc fun _ => sc fun _ => by rw [g2s]
  have hD : 0 ≤ S4 nP nP nP nP ZP (g2 m) := by
    have h := psd_trace F.2.2.1 (Ppos m nP) fun _ _ _ _ => g2c ..
    --> h : 0 ≤ ∑ i ∈ range (nP * nP), ∑ j ∈ range (nP * nP), (ZP (i / nP) (i % nP) (j / nP) (j % nP) + ZP (i % nP) (i / nP) (j % nP) (j / nP)) * g2 m (i / nP) (i % nP) (j / nP) (j % nP)
    have k : 0 ≤ S4 nP nP nP nP (fun p q r s => ZP p q r s + ZP q p s r) (g2 m) := by
      refine h.trans_eq ?_
      --> ⊢ ∑ i ∈ range (nP * nP), ∑ j ∈ range (nP * nP), (ZP (i / nP) (i % nP) (j / nP) (j % nP) + ZP (i % nP) (i / nP) (j % nP) (j / nP)) * g2 m (i / nP) (i % nP) (j / nP) (j % nP) = …
      rw [S4, ← sum_range_div_mod nP nP]; refine sc fun _ => ?_; /-> x✝ : ℕ  ⊢ ∑ j ∈ range (nP * nP), (ZP (x✝ / nP) (x✝ % nP) (j / nP) (j % nP) + ZP (x✝ % nP) (x✝ / nP) (j % nP) (j / nP)) * g2 m (x✝ / nP) (x✝ % nP) (j / nP) (j % nP) = ∑ k ∈ range nP, ∑ l ∈ range nP, (ZP (x✝ / nP) (x✝ % nP) k l + ZP (x✝ % nP) (x✝ / nP) l k) * g2 m (x✝ / nP) (x✝ % nP) k l -/ rw [← sum_range_div_mod nP nP]
    rw [S4_add, sw nP nP ZP (fun x => x) (fun x => x)] at k; /-> k : 0 ≤ S4 nP nP nP nP ZP (g2 m) + S4 nP nP nP nP ZP fun p q => g2 m p q -/ linarith
  have sp (b) (Z g) : S4 nB b nP nP Z g = S4 nP b nP nP Z g + S4 nQ b nP nP (fun a => Z (nP+a)) (fun a => g (nP+a)) := sum_range_add ..
  have sq (a) (Z g) : S4 a nB nP nP Z g = S4 a nP nP nP Z g + S4 a nQ nP nP (fun a b => Z a (nP+b)) (fun a b => g a (nP+b)) := by
    simp only [S4, nB, sum_range_add, sum_add_distrib]
  have e1 : S4 nP nQ nP nP (fun a b => FF a (nP+b)) (fun a b => g2 m a (nP+b)) = S4 nQ nP nP nP (fun a => FF (nP+a)) (fun a => g2 m (nP+a)) := by
    rw [← sw nP nQ _ (fun x => x) (nP + ·)]; congr; ext; /-> x✝³ x✝² x✝¹ x✝ : ℕ  ⊢ FF x✝³ (nP + x✝²) x✝¹ x✝ = FF (nP + x✝²) x✝³ x✝ x✝¹ -/ exact FFs ..
  have e2 : S4 nQ nP nP nP (fun a => FF (nP+a)) (fun a => g2 m (nP+a)) = ∑ x ∈ range nQ, S4 nQ nP nP nP (fun a b i j => Ru x (nP+a) * T1 b i j x) (fun a => g2 m (nP+a)) := by
    rw [← S4_sum]; /-> ⊢ … = S4 nQ nP nP nP (fun i j k l => ∑ x ∈ range nQ, Ru x (nP + i) * T1 j k l x) fun a => g2 m (nP + a) -/ exact scr fun a h => by simp only [T1_eq F h]
  have e3 : S2 nB nB NN (g1 m) = ∑ x ∈ range nQ, S2 nB nB (fun p q => Ru x p * Ru x q) (g1 m) + (S2 nP nP NP (g1 m) + S2 nQ nQ NQ fun b c => g1 m (nP+b) (nP+c)) := by
    unfold NN; rw [S2_add, S2_sum]; congr 1
    --> ⊢ S2 nB nB (fun p q => if p < nP then if q < nP then NP p q else 0 else if q < nP then 0 else NQ (p - nP) (q - nP)) (g1 m) = S2 nP nP NP (g1 m) + …
    simp only [S2, nB, sum_range_add]; simp [sum_range]
  rw [Lam, sp, sq, sq, e1, e2, e3]; clear e1 e2 e3 sw
  unfold ZP Zz U1 at hD; unfold NP csos U1
  simp only [AC, Gp, Gu, Gx, Gd, Gn, UU, zero_add, sp, S2_add, S2_sub, S2_mul, S2_sum, S4_add, S4_sub, S4_mul, S4_sum] at hP hR hD ⊢
  simp only [sum_add_distrib, sum_sub_distrib, ← mul_sum, sum_comm (s := range nP) (t := range nQ)] at hP hR hD ⊢
  linarith
end HP
end
end

-- Module Bx
def Bx.Facts : Prop :=
  (∀ «c» : ℕ, «c» < (2 : ℕ) → (∀ «b» : ℕ, «b» < (7 : ℕ) → (∀ «k» : ℕ, «k» < (Numerics.«cnt» (Numerics.«blk» «c» «b»)) → (∀ «j» : ℕ, «j» < (3 : ℕ) → ((|(Numerics.«po» ((Numerics.«off» (Numerics.«blk» «c» «b»)) + «k») «j»)|) < (18 : ℝ)))))) ∧
  (∀ «c» : ℕ, «c» < (2 : ℕ) → (∀ «v» : ℕ, «v» < (5 : ℕ) → ((((Numerics.«far» «c» (0 : ℕ)) + (Numerics.«far» «c» (1 : ℕ))) + (Numerics.«far» «c» ((2 : ℕ) + «v»))) < (Numerics.«bc» «c»)))) ∧
  (∀ «c» : ℕ, «c» < (2 : ℕ) → ((Numerics.«bad» (26 : ℕ) «c» (1 : ℝ) (0 : ℝ) (0 : ℝ) (200 : ℝ)) = (0 : ℕ))) ∧
  (((Numerics.«off» (14 : ℕ)) + (Numerics.«cnt» (14 : ℕ))) ≤ Numerics.«nM») ∧
  (∀ «b» : ℕ, «b» < (7 : ℕ) → (∀ «k» : ℕ, «k» < (Numerics.«cnt» (Numerics.«blk» (1 : ℕ) «b»)) → ((0 : ℝ) ≤ (Numerics.«cf» ((Numerics.«off» (Numerics.«blk» (1 : ℕ) «b»)) + «k»))))) ∧
  True
section
noncomputable section
namespace HP
open Finset QM Numerics Real
lemma expb {y m : ℝ} (h : |y| ≤ m) : exp y - y ≤ exp m - m := by
  have a : exp y - y ≤ exp |y| - |y| := by
    rcases abs_cases y with ⟨k, _⟩ | ⟨k, p⟩ <;> rw [k]
    have := self_le_sinh_iff.2 (neg_nonneg.2 p.le); rw [sinh_eq, neg_neg] at this; linarith
  have : exp m = exp |y| * exp (m-|y|) := by rw [← exp_add]; simp
  nlinarith [add_one_le_exp (m-|y|), one_le_exp (abs_nonneg y)]
lemma lin3 {p q r h : ℝ} (a b c : ℝ) (hp : |p| ≤ h) (hq : |q| ≤ h) (hr : |r| ≤ h) : |a*p+b*q+c*r| ≤ h*(|a|+|b|+|c|) := by
  grw [abs_add_three, abs_mul, abs_mul, abs_mul, hp, hq, hr]; linarith
lemma tb {a p q r h : ℝ} (w x y z : ℝ) (ha : 0 < a) (hp : |p| ≤ h) (hq : |q| ≤ h) (hr : |r| ≤ h) :
    w * exp (-a*dsq x y z) * (terr w a h (2*a*h*(|x|+|y|+|z|)) - 2*a*(x*p+y*q+z*r)) ≤ w * exp (-a*((x+p)^2+(y+q)^2+(z+r)^2)) := by
  rw [show -a*((x+p)^2+(y+q)^2+(z+r)^2) = -a*dsq x y z + (-(2*a*(x*p+y*q+z*r)) - a*(p^2+q^2+r^2)) by unfold dsq; ring, exp_add, ← mul_assoc w, terr]
  --> ⊢ w * rexp (-a * dsq x y z) * ((if 0 < w then 1 - 3 * a * h * h else rexp (2 * a * h * (|x| + |y| + |z|)) - 2 * a * h * (|x| + |y| + |z|)) - 2 * a * (x * p + y * q + z * r)) ≤ w * rexp (-a * dsq x y z) * rexp (-(2 * a * (x * p + y * q + z * r)) - a * (p ^ 2 + q ^ 2 + r ^ 2))
  have s {p : ℝ} (k : |p| ≤ h) : p^2 ≤ h^2 := sq_le_sq' (abs_le.1 k).1 (abs_le.1 k).2
  split_ifs with k
  --> k : 0 < w  ⊢ w * rexp (-a * dsq x y z) * (1 - 3 * a * h * h - 2 * a * (x * p + y * q + z * r)) ≤ …
  · refine mul_le_mul_of_nonneg_left (le_trans ?_ (add_one_le_exp _)) (by positivity)
    --> ⊢ 1 - 3 * a * h * h - 2 * a * (x * p + y * q + z * r) ≤ -(2 * a * (x * p + y * q + z * r)) - a * (p ^ 2 + q ^ 2 + r ^ 2) + 1
    linear_combination a*(s hp + s hq + s hr)
  --> k : ¬0 < w  ⊢ w * rexp (-a * dsq x y z) * (… - 2 * a * (x * p + y * q + z * r)) ≤ …
  · refine mul_le_mul_of_nonpos_left ((exp_le_exp.2 (sub_le_self _ (by positivity))).trans ?_) (mul_nonpos_of_nonpos_of_nonneg (not_lt.1 k) (exp_pos _).le)
    --> ⊢ rexp (-(2 * a * (x * p + y * q + z * r))) ≤ … - 2 * a * (x * p + y * q + z * r)
    have := expb (y := -(2*a*(x*p+y*q+z*r))) (m := 2*a*h*(|x|+|y|+|z|)) (by rw [abs_neg, abs_mul, abs_of_pos (by positivity)]; /-> ⊢ 2 * a * |x * p + y * q + z * r| ≤ 2 * a * h * (|x| + |y| + |z|) -/ linear_combination 2*a*lin3 x y z hp hq hr)
    --> this : rexp (-(2 * a * (x * p + y * q + z * r))) - -(2 * a * (x * p + y * q + z * r)) ≤ rexp (2 * a * h * (|x| + |y| + |z|)) - 2 * a * h * (|x| + |y| + |z|)
    linarith
def bs (c b : ℕ) (p : Space) := ∑ k ∈ range (cnt (blk c b)), mu c b k * G (off (blk c b) + k) p
lemma leaf_ok {c x y z h v} (H : leaf c x y z h = 0) (hv : v < 5) (p : Space) (hx : |p 0 - x| ≤ h) (hy : |p 1 - y| ≤ h) (hz : |p 2 - z| ≤ h) :
    0 ≤ bc c + bs c 0 p + bs c 1 p + bs c (2+v) p := by
  let E (b k) := let i := off (blk c b) + k; if k < cnt (blk c b) then mu c b k * exp (-ex i * dsq (x - po i 0) (y - po i 1) (z - po i 2)) else 0
  let T (b k j : ℕ) := let i := off (blk c b) + k; if j = 3 then terr (mu c b k) (ex i) h (2 * ex i * h * (|x - po i 0| + |y - po i 1| + |z - po i 2|)) else ex i * ((if j = 0 then x else if j = 1 then y else z) - po i j)
  let S (b j) := ∑ k ∈ range (cnt (blk c b)), E b k * T b k j
  change ∑ v ∈ range 5, (if 2 * h * ∑ j ∈ range 3, |S 0 j + S 1 j + S (2 + v) j| < bc c + (S 0 3 + S 1 3 + S (2 + v) 3) then 0 else 1) = 0 at H
  have k := sum_eq_zero_iff.1 H v (mem_range.2 hv)
  --> k : (if 2 * h * ∑ j ∈ range 3, |S 0 j + S 1 j + S (2 + v) j| < bc c + (S 0 3 + S 1 3 + S (2 + v) 3) then 0 else 1) = 0
  simp only [ite_eq_left_iff, one_ne_zero, imp_false, not_not, sum3] at k
  --> k : 2 * h * (|S 0 0 + S 1 0 + S (2 + v) 0| + |S 0 1 + S 1 1 + S (2 + v) 1| + |S 0 2 + S 1 2 + S (2 + v) 2|) < …
  have B (b) : S b 3 - 2*(S b 0*(p 0-x) + S b 1*(p 1-y) + S b 2*(p 2-z)) ≤ bs c b p := by
    simp only [S, sum_mul, ← sum_add_distrib, mul_sum, ← sum_sub_distrib]; refine slr fun k hk => ?_
    --> k : ℕ;  hk : k < cnt (blk c b)
    --> ⊢ E b k * T b k 3 - 2 * (E b k * T b k 0 * (p.ofLp 0 - x) + E b k * T b k 1 * (p.ofLp 1 - y) + E b k * T b k 2 * (p.ofLp 2 - z)) ≤ mu c b k * G (off (blk c b) + k) p
    have := tb (mu c b k) (x - po (off (blk c b) + k) 0) (y - po (off (blk c b) + k) 1) (z - po (off (blk c b) + k) 2) (exp0 (off (blk c b) + k)) hx hy hz
    simp only [G, ga, nsq]; simp [E, T, hk] at this ⊢; linarith
  linarith [B 0, B 1, B (2+v), (abs_le.1 (lin3 (S 0 0 + S 1 0 + S (2+v) 0) (S 0 1 + S 1 1 + S (2+v) 1) (S 0 2 + S 1 2 + S (2+v) 2) hx hy hz)).2]
lemma bad_ok {c v} (hv : v < 5) (p : Space) (n) : ∀ x y z h, bad n c x y z h = 0 → |p 0 - x| ≤ h → |p 1 - y| ≤ h → |p 2 - z| ≤ h →
    0 ≤ bc c + bs c 0 p + bs c 1 p + bs c (2+v) p := by
  induction n using Nat.strong_induction_on with | _ n ih => ?_
  --> ih : ∀ m < n, ∀ (x y z h : ℝ), bad m c x y z h = 0 → |p.ofLp 0 - x| ≤ h → |p.ofLp 1 - y| ≤ h → |p.ofLp 2 - z| ≤ h → 0 ≤ bc c + bs c 0 p + bs c 1 p + bs c (2 + v) p
  intro x y z h H hx hy hz
  --> x y z h : ℝ;  H : bad n c x y z h = 0;  hx : |p.ofLp 0 - x| ≤ h;  hy : |p.ofLp 1 - y| ≤ h
  --> hz : |p.ofLp 2 - z| ≤ h
  rw [bad] at H; split_ifs at H with a b
  --> a : leaf c x y z h = 0;  H : 0 = 0
  · exact leaf_ok a hv p hx hy hz
  --> a : ¬leaf c x y z h = 0;  b : ¬n = 0
  --> H : ∑ i ∈ range 8, bad (n - 1) c (x + (↑(i % 2) - 1 / 2) * h) (y + (↑(i / 2 % 2) - 1 / 2) * h) (z + (↑(i / 4) - 1 / 2) * h) (h / 2) = 0
  have s {p x : ℝ} (k : |p-x| ≤ h) : ∃ i : ℕ, i < 2 ∧ |p - (x + (i-1/2)*h)| ≤ h/2 := by
    simp only [abs_le] at k ⊢
    --> k : -h ≤ p - x ∧ p - x ≤ h
    --> ⊢ ∃ i < 2, -(h / 2) ≤ p - (x + (↑i - 1 / 2) * h) ∧ p - (x + (↑i - 1 / 2) * h) ≤ h / 2
    rcases le_total p x with l | l
    --> l : p ≤ x
    · use 0; /-> ⊢ 0 < 2 ∧ -(h / 2) ≤ p - (x + (↑0 - 1 / 2) * h) ∧ p - (x + (↑0 - 1 / 2) * h) ≤ h / 2 -/ refine ⟨by omega, ?_, ?_⟩ <;> push_cast <;> linarith
    --> l : x ≤ p
    · use 1; /-> ⊢ 1 < 2 ∧ -(h / 2) ≤ p - (x + (↑1 - 1 / 2) * h) ∧ p - (x + (↑1 - 1 / 2) * h) ≤ h / 2 -/ refine ⟨by omega, ?_, ?_⟩ <;> push_cast <;> linarith
  obtain ⟨i, _, hi⟩ := s hx; obtain ⟨j, _, hj⟩ := s hy; obtain ⟨k, _, hk⟩ := s hz
  --> i : ℕ;  left✝² : i < 2;  hi : |p.ofLp 0 - (x + (↑i - 1 / 2) * h)| ≤ h / 2;  j : ℕ;  left✝¹ : j < 2
  --> hj : |p.ofLp 1 - (y + (↑j - 1 / 2) * h)| ≤ h / 2;  k : ℕ;  left✝ : k < 2
  --> hk : |p.ofLp 2 - (z + (↑k - 1 / 2) * h)| ≤ h / 2
  have := sum_eq_zero_iff.1 H (i+2*j+4*k) (mem_range.2 (by omega))
  --> this : bad (n - 1) c (x + (↑((i + 2 * j + 4 * k) % 2) - 1 / 2) * h) (y + (↑((i + 2 * j + 4 * k) / 2 % 2) - 1 / 2) * h) (z + (↑((i + 2 * j + 4 * k) / 4) - 1 / 2) * h) (h / 2) = 0
  rw [show (i+2*j+4*k)%2 = i by omega, show (i+2*j+4*k)/2%2 = j by omega, show (i+2*j+4*k)/4 = k by omega] at this
  --> this : bad (n - 1) c (x + (↑i - 1 / 2) * h) (y + (↑j - 1 / 2) * h) (z + (↑k - 1 / 2) * h) (h / 2) = 0
  exact ih _ (by omega) _ _ _ _ this hi hj hk
lemma all_ok (F : Bx.Facts) {c v} (hc : c < 2) (hv : v < 5) (p : Space) : 0 ≤ bc c + bs c 0 p + bs c 1 p + bs c (2+v) p := by
  by_cases! h : ∀ j, |p j| ≤ 199
  --> h : ∀ (j : Fin 3), |p.ofLp j| ≤ 199
  · refine bad_ok hv p _ _ _ _ _ (F.2.2.1 c hc) ?_ ?_ ?_ <;> grw [abs_sub, h] <;> norm_num
  --> h : ∃ j, 199 < |p.ofLp j|
  obtain ⟨j, hj⟩ := h
  --> j : Fin 3;  hj : 199 < |p.ofLp j|
  have B (b) (hb : b < 7) : -far c b ≤ bs c b p := by
    rw [far, ← sum_neg_distrib]; refine slr fun k hk => ?_
    --> k : ℕ;  hk : k < cnt (blk c b)
    --> ⊢ -(|mu c b k| * rexp (-ex (off (blk c b) + k) * ↑(180 ^ 2))) ≤ mu c b k * G (off (blk c b) + k) p
    have a := F.1 c hc b hb k hk j j.2
    --> a : |po (off (blk c b) + k) ↑j| < 18
    generalize off (blk c b) + k = i at *
    --> i : ℕ;  a : |po i ↑j| < 18  ⊢ -(|mu c b k| * rexp (-ex i * ↑(180 ^ 2))) ≤ mu c b k * G i p
    have d := PiLp.norm_apply_le (p - vec (po i)) j
    --> d : ‖(p - vec (po i)).ofLp j‖ ≤ ‖p - vec (po i)‖
    simp at d
    --> d : |p.ofLp j - po i ↑j| ≤ ‖p - vec (po i)‖
    have e : 180 ≤ ‖p - vec (po i)‖ := by linarith [abs_sub_abs_le_abs_sub (p j) (po i j)]
    have := exp0 i
    --> this : 0 < ex i
    apply neg_le_of_abs_le; simp only [abs_mul, G, ga, abs_exp, neg_mul, Nat.cast_pow, Nat.cast_ofNat]; /-> ⊢ |mu c b k| * rexp (-(ex i * ‖p - vec (po i)‖ ^ 2)) ≤ |mu c b k| * rexp (-(ex i * 180 ^ 2)) -/ gcongr
  linarith [B 0 (by omega), B 1 (by omega), B (2+v) (by omega), F.2.1 c hc v hv]
lemma base (F : Bx.Facts) {v} (hv : v < 5) : Base v := by
  have e (c) : blk c (2+v) = 4+c+2*v := by rw [blk, if_neg (by omega), if_neg (by omega)]; /-> ⊢ c + 2 * (2 + v) = 4 + c + 2 * v -/ omega
  have e0 (c) : blk c 0 = 14 := rfl
  have e1 (c) : blk c 1 = c := rfl
  have P := F.2.2.2.2.1
  --> P : ∀ b < 7, ∀ k < cnt (blk 1 b), 0 ≤ cf (off (blk 1 b) + k)
  have p (b) (h : b < 7) (x) : 0 ≤ pot (blk 1 b) x := sum_nonneg fun k hk => mul_nonneg (P b h k (mem_range.1 hk)) (exp_pos _).le
  refine ⟨F.2.2.2.1, P 0 (by omega), fun x => add_nonneg (p 1 (by omega) x) (by simpa [e] using p (2+v) (by omega) x), fun x => ?_, fun x => ?_⟩
  --> x : Space  ⊢ pot 14 x ≤ 1 / 2 - 3 * Wv v x
  · have := all_ok F (c := 1) (by omega) hv x
    --> this : 0 ≤ bc 1 + bs 1 0 x + bs 1 1 x + bs 1 (2 + v) x
    simp [bs, mu, bc, e, e0, e1, mul_right_comm _ (3:ℝ), ← sum_mul] at this
    --> this : (∑ i ∈ range (cnt (5 + 2 * v)), cf (off (5 + 2 * v) + i) * G (off (5 + 2 * v) + i) x) * 3 + (∑ i ∈ range (cnt 1), cf (off 1 + i) * G (off 1 + i) x) * 3 + ∑ x_1 ∈ range (cnt 14), cf (off 14 + x_1) * G (off 14 + x_1) x ≤ 2⁻¹
    simp only [Wv, pot]; /-> ⊢ ∑ k ∈ range (cnt 14), cf (off 14 + k) * G (off 14 + k) x ≤ 1 / 2 - 3 * (∑ k ∈ range (cnt 1), cf (off 1 + k) * G (off 1 + k) x + ∑ k ∈ range (cnt (5 + 2 * v)), cf (off (5 + 2 * v) + k) * G (off (5 + 2 * v) + k) x) -/ linarith
  --> x : Space
  --> ⊢ 0 ≤ Uv v x + ∑ k ∈ range (cnt 14), cf (off 14 + k) * (2 * ex (off 14 + k)) * G (off 14 + k) x
  · have := all_ok F (c := 0) (by omega) hv x
    --> this : 0 ≤ bc 0 + bs 0 0 x + bs 0 1 x + bs 0 (2 + v) x
    simp [bs, mu, bc, e, e0, e1] at this
    --> this : ∑ x_1 ∈ range (cnt (4 + 2 * v)), cf (off (4 + 2 * v) + x_1) * G (off (4 + 2 * v) + x_1) x + ∑ x_1 ∈ range (cnt 0), cf (off 0 + x_1) * G (off 0 + x_1) x ≤ kap + ∑ x_1 ∈ range (cnt 14), cf (off 14 + x_1) * (2 * ex (off 14 + x_1)) * G (off 14 + x_1) x
    simp only [Uv, pot]; /-> ⊢ 0 ≤ kap - ∑ k ∈ range (cnt 0), cf (off 0 + k) * G (off 0 + k) x - ∑ k ∈ range (cnt (4 + 2 * v)), cf (off (4 + 2 * v) + k) * G (off (4 + 2 * v) + k) x + … -/ linarith
end HP
end
end

-- Module Lo
def Lo.Facts : Prop :=
  (Numerics.«nB» ≤ Numerics.«nM») ∧
  (Numerics.psd ((2 : ℕ) * Numerics.«nB») fun «p» «q» : ℕ => ((Numerics.«kd» «p» «q») - ((Numerics.«kd» («p» % (2 : ℕ)) («q» % (2 : ℕ))) * (∑ «i» ∈ Finset.range Numerics.«nB», ((Numerics.«Cm» («p» / (2 : ℕ)) «i») * (Numerics.«CS» («q» / (2 : ℕ)) «i»)))))) ∧
  (∀ «v» : ℕ, «v» < (5 : ℕ) → (Numerics.psd Numerics.«nM» fun «p» «q» : ℕ => ((Numerics.«Low» «v» «p» «q») + ((Numerics.«ZZ» «v» «p» «q») - (Numerics.«Ng» «p» «q»))))) ∧
  (∀ «v» : ℕ, «v» < (4 : ℕ) → (∀ «s» : ℕ, «s» < (2 : ℕ) → (Numerics.«LOW» ≤ (((Numerics.«Ef» («v» + «s»)) + (Numerics.«vlin» «v» («v» + «s»))))))) ∧
  True
section
noncomputable section
namespace HP
open Finset QM Numerics Real
lemma pkg {b : ℝ} (hb : 0 < b) : PosKernel fun x y : Space × ℝ => gk b (|x.2|+|y.2|) (‖x.1-y.1‖^2) := by
  have h := (posKernel_cloud_overlap (fun x : Space × ℝ => x.1) (s := fun x => 1/(2*b) + |x.2|) fun _ => by positivity).mul (posKernel_rank_one fun _ => √(√(1/b)^3))
  --> h : PosKernel fun x y => rexp (-‖x.1 - y.1‖ ^ 2 / (1 / (2 * b) + |x.2| + (1 / (2 * b) + |y.2|))) / √(1 / (2 * b) + |x.2| + (1 / (2 * b) + |y.2|)) ^ 3 * (√(√(1 / b) ^ 3) * √(√(1 / b) ^ 3))
  convert h using 3 with x y
  --> x y : Space × ℝ
  --> ⊢ … = rexp (-‖x.1 - y.1‖ ^ 2 / (1 / (2 * b) + |x.2| + (1 / (2 * b) + |y.2|))) / √(1 / (2 * b) + |x.2| + (1 / (2 * b) + |y.2|)) ^ 3 * (√(√(1 / b) ^ 3) * √(√(1 / b) ^ 3))
  have e : 1/(1+b*(|x.2|+|y.2|)) = (1/b)/(1/(2*b) + |x.2| + (1/(2*b) + |y.2|)) := by field_simp; /-> ⊢ 1 + b * |x.2| * 2 + (1 + b * |y.2| * 2) = (1 + b * (|x.2| + |y.2|)) * 2 -/ ring
  have p : 0 < 1/(2*b) + |x.2| + (1/(2*b) + |y.2|) := by positivity
  simp only [gk, e]; generalize 1/(2*b) + |x.2| + (1/(2*b) + |y.2|) = s at *
  --> s : ℝ;  e : 1 / (1 + b * (|x.2| + |y.2|)) = 1 / b / s;  p : 0 < s
  --> ⊢ 1 / b / s * √(1 / b / s) * rexp (-(b * (1 / b / s) * ‖x.1 - y.1‖ ^ 2)) = rexp (-‖x.1 - y.1‖ ^ 2 / s) / √s ^ 3 * (√(√(1 / b) ^ 3) * √(√(1 / b) ^ 3))
  rw [mul_self_sqrt (by positivity), sqrt_div' _ p.le, pow_succ _ 2, pow_succ _ 2, sq_sqrt p.le, sq_sqrt (by positivity)]
  --> ⊢ 1 / b / s * (√(1 / b) / √s) * … = rexp (-‖x.1 - y.1‖ ^ 2 / s) / (s * √s) * (1 / b * √(1 / b))
  field_simp
lemma ons (x : Config 18) : ∑ i, ∑ A ∈ range 4, phi A ‖x i - vec (cen A)‖ - Numerics.cons ≤ ∑ i, ∑ j ∈ Iio i, Pk ‖x i - x j‖ := by
  have h := slr (n := nK) fun m _ => mul_le_mul_of_nonneg_left ((pkg (ak0 m)).onsager (fun i => (x i, 0)) (range 4 ×ˢ range 4) (fun a => qq a.1 a.2) fun a => (vec (cen a.1), sgl a.2)) (kk0 m).le
  have g (b d) : gk b 0 d = exp (-b*d) := by simp [gk]
  have c : ∑ i : Fin 18, ∑ j ∈ Iio i, c0 = 153*c0 := by simp only [sum_const, Fin.card_Iio, Fin.sum_univ_eq_sum_range (· • c0), sum_range_succ]; simp; /-> ⊢ c0 + 2 * c0 + 3 * c0 + 4 * c0 + 5 * c0 + 6 * c0 + 7 * c0 + 8 * c0 + 9 * c0 + 10 * c0 + 11 * c0 + 12 * c0 + 13 * c0 + 14 * c0 + 15 * c0 + 16 * c0 + 17 * c0 = 153 * c0 -/ ring
  have e (A) (h : A < 4) (r) : phi A r = ∑ m ∈ range nK, ∑ l ∈ range 4, kk m * (qq A l * gk (ak m) |sgl l| (r^2)) := by
    simp [phi, nl, h, gk]; /-> ⊢ ∑ x ∈ range nK, ∑ x_1 ∈ range 4, kk x * qq A x_1 * ((1 + ak x * |sgl x_1|)⁻¹ * (√(1 + ak x * |sgl x_1|))⁻¹) * rexp (-(ak x * (1 + ak x * |sgl x_1|)⁻¹ * r ^ 2)) = ∑ x ∈ range nK, ∑ x_1 ∈ range 4, kk x * (qq A x_1 * ((1 + ak x * |sgl x_1|)⁻¹ * (√(1 + ak x * |sgl x_1|))⁻¹ * rexp (-(ak x * (1 + ak x * |sgl x_1|)⁻¹ * r ^ 2)))) -/ sums0
  simp only [sum_product, abs_zero, zero_add, g, dv, sub_self, norm_zero] at h
  simp only [Pk, sum_sub_distrib, c, Numerics.cons, ← sub_sub, sub_le_sub_iff_right]
  --> ⊢ … - ∑ m ∈ range nK, kk m * (9 + (∑ A ∈ range 4, ∑ l ∈ range 4, ∑ B ∈ range 4, ∑ k ∈ range 4, qq A l * gk (ak m) (|sgl l| + |sgl k|) (cd A B) * qq B k) / 2) ≤ ∑ x_1, ∑ x_2 < x_1, ∑ m ∈ range nK, kk m * rexp (-ak m * ‖x x_1 - x x_2‖ ^ 2)
  refine le_trans (le_of_eq ?_) (h.trans_eq (by sums))
  --> ⊢ … = ∑ x_1 ∈ range nK, kk x_1 * (∑ x_2, (∑ x_3 ∈ range 4, ∑ x_4 ∈ range 4, qq x_3 x_4 * gk (ak x_1) |sgl x_4| (‖x x_2 - vec (cen x_3)‖ ^ 2) - rexp (-ak x_1 * 0 ^ 2) / 2) - (∑ x ∈ range 4, ∑ x_2 ∈ range 4, ∑ x_3 ∈ range 4, ∑ x_4 ∈ range 4, qq x x_2 * gk (ak x_1) (|sgl x_2| + |sgl x_4|) (dsq (cen x 0 - cen x_3 0) (cen x 1 - cen x_3 1) (cen x 2 - cen x_3 2)) * qq x_3 x_4) / 2)
  rw [sc fun i => scr fun A h => e A h _, pull2, ← sum_sub_distrib]
  --> ⊢ ∑ x_1 ∈ range nK, (∑ a, ∑ b ∈ range 4, ∑ l ∈ range 4, kk x_1 * (qq b l * gk (ak x_1) |sgl l| (‖x a - vec (cen b)‖ ^ 2)) - kk x_1 * (9 + (∑ A ∈ range 4, ∑ l ∈ range 4, ∑ B ∈ range 4, ∑ k ∈ range 4, qq A l * gk (ak x_1) (|sgl l| + |sgl k|) (cd A B) * qq B k) / 2)) = …
  refine sc fun m => ?_
  --> m : ℕ  ⊢ (long)
  simp [← mul_sum, cd]; ring
lemma nucl (t) : still ++ shifted t moving = [(8, vec (cen 0)), (8, vec (cen 1)), (1, vec (cen 2)), (1, !₂[0,0,t])] := by
  simp [still, shifted, moving, vec, cen]
lemma tgl {d r : ℝ} (hd : 0 < d) (hr : 0 < r) : tg d (r^2) ≤ 1/r := by
  unfold tg; field_simp; /-> ⊢ r * (3 * d ^ 2 - r ^ 2) ≤ 2 * d ^ 3 -/ nlinarith [mul_nonneg (sq_nonneg (r-d)) (show 0 ≤ r+2*d by positivity)]
lemma cdn (A B) : ‖vec (cen A) - vec (cen B)‖ = √(cd A B) := by rw [cd, ← dv, sqrt_sq (norm_nonneg _)]
lemma vnn (v : ℕ) {l : ℝ} (l0 : 0 ≤ l) (l1 : l ≤ 1) : (1-l) * vlin v v + l * vlin v (v+1) ≤ nuclearRepulsion (still ++ shifted (1.6+0.2*((v:ℝ)+l)) moving) := by
  have h (A) (hA : cen A 0 ≠ 0) {d} (hd : 0 < d) : (1-l) * tg d (cd A (4+v)) + l * tg d (cd A (4+(v+1))) ≤ 1/‖vec (cen A) - !₂[0,0,1.6+0.2*((v:ℝ)+l)]‖ := by
    refine le_trans ?_ (tgl hd (norm_sub_pos_iff.2 fun h => hA (by simpa using congrArg (· 0) h)))
    --> ⊢ … ≤ tg d (… ^ 2)
    have c (v k : ℕ) : cen (4+v) k = if k < 2 then (0:ℝ) else 0.8+0.2*(4+v) := by simp [cen, show 4+v ≠ 1 by omega, show 4+v ≠ 2 by omega, show 4+v ≠ 3 by omega]
    have := sub_nonneg.2 l1
    --> this : 0 ≤ 1 - l
    have : 0 ≤ l*(1-l)/d^3 := by positivity
    simp only [nsq, tg, cd, dsq, c]; simp; /-> ⊢ (1 - l) * (3 / (2 * d) - (cen A 0 * cen A 0 + cen A 1 * cen A 1 + (cen A 2 - (0.8 + 0.2 * (4 + ↑v))) * (cen A 2 - (0.8 + 0.2 * (4 + ↑v)))) / (2 * d ^ 3)) + l * (3 / (2 * d) - (cen A 0 * cen A 0 + cen A 1 * cen A 1 + (cen A 2 - (0.8 + 0.2 * (4 + (↑v + 1)))) * (cen A 2 - (0.8 + 0.2 * (4 + (↑v + 1))))) / (2 * d ^ 3)) ≤ 3 / (2 * d) - (cen A 0 ^ 2 + cen A 1 ^ 2 + (cen A 2 - (1.6 + 0.2 * (↑v + l))) ^ 2) / (2 * d ^ 3) -/ linear_combination this/50
  have a := h 0 (by norm_num [cen]) (d := 3.47+0.135*v) (by positivity)
  --> a : (1 - l) * tg (3.47 + 0.135 * ↑v) (cd 0 (4 + v)) + l * tg (3.47 + 0.135 * ↑v) (cd 0 (4 + (v + 1))) ≤ 1 / ‖vec (cen 0) - !₂[0, 0, 1.6 + 0.2 * (↑v + l)]‖
  have b := h 2 (by norm_num [cen]) (d := 4.42+0.135*v) (by positivity)
  --> b : (1 - l) * tg (4.42 + 0.135 * ↑v) (cd 2 (4 + v)) + l * tg (4.42 + 0.135 * ↑v) (cd 2 (4 + (v + 1))) ≤ 1 / ‖vec (cen 2) - !₂[0, 0, 1.6 + 0.2 * (↑v + l)]‖
  have e : ‖vec (cen 1) - !₂[0,0,1.6+0.2*((v:ℝ)+l)]‖ = 1.6+0.2*((v:ℝ)+l) := by
    rw [← sq_eq_sq₀ (norm_nonneg _) (by positivity), nsq]; simp [cen]; /-> ⊢ (-(0.2 * (↑v + l)) + -1.6) ^ 2 = (1.6 + 0.2 * (↑v + l)) ^ 2 -/ ring
  have k {t m : ℝ} (_ : 0 < t) (_ : 0 < m) : 2/m - t/m^2 ≤ 1/t := by field_simp; /-> ⊢ t * (2 * m - t) ≤ m ^ 2 -/ linarith [sq_nonneg (t-m)]
  have c := k (t := 1.6+0.2*((v:ℝ)+l)) (m := 1.7+0.2*v) (by positivity) (by positivity)
  --> c : 2 / (1.7 + 0.2 * ↑v) - (1.6 + 0.2 * (↑v + l)) / (1.7 + 0.2 * ↑v) ^ 2 ≤ 1 / (1.6 + 0.2 * (↑v + l))
  simp only [nucl, nuclearRepulsion, List.map, List.sum_cons, List.sum_nil, cdn, e, vlin]; push_cast
  linear_combination 8*a + b + 8*c
lemma Ng_eq (F : Lo.Facts) {ψ : Config 18 → ℝ} (hP : Pauli 9 ψ) (r : Rapid ψ) (s) :
    S2 nM nM Ng (fun p q => spinRdm₁ 9 ψ s (G p) (G q)) = S2 nB nB NN fun p q => spinRdm₁ 9 ψ s (md p) (md q) := by
  have d (a v) : Fock.destroy s (md a) v = ∑ p ∈ range nB, Cm a p • Fock.destroy s (G p) v := Fock.destroy_sum (I := range nB) s v (fun p _ => Gr p) (Cm a)
  simp only [S2, Ng, ite_mul, zero_mul, sum_ite_irrel, sum_const_zero, sum_cut F.1, NC, ← Fock.inner_destroy₁ s hP r (Gr _) (Gr _), ← Fock.inner_destroy₁ s hP r (mdr _) (mdr _), d, sum_inner, inner_sum, real_inner_smul_left, real_inner_smul_right]
  --> ⊢ ∑ i ∈ range nB, ∑ i_1 ∈ range nB, (∑ a ∈ range nB, Cm a i * ∑ b ∈ range nB, NN a b * Cm b i_1) * inner ℝ ((Fock.destroy s (G i)) (Fock.embed 9 ψ)) ((Fock.destroy s (G i_1)) (Fock.embed 9 ψ)) = ∑ x ∈ range nB, ∑ x_1 ∈ range nB, NN x x_1 * ∑ x_2 ∈ range nB, ∑ x_3 ∈ range nB, Cm x_1 x_2 * (Cm x x_3 * inner ℝ ((Fock.destroy s (G x_3)) (Fock.embed 9 ψ)) ((Fock.destroy s (G x_2)) (Fock.embed 9 ψ)))
  sums
lemma twob (P : Pt.Facts) (R : Pr.Facts) (S : So.Facts) (F : Lo.Facts) {ψ : Config 18 → ℝ} (hP : Pauli 9 ψ) (hψ : Test ψ) (n : ∫ x, ψ x^2 = 1) :
    0 ≤ (∑ i, ∑ j ∈ Iio i, ∫ x, wsr (x i - x j) * ψ x^2) + ∑ s ∈ range 2, S2 nM nM Ng (fun p q => spinRdm₁ 9 ψ s (G p) (G q)) + csos := by
  have r := hψ.trial.rapid
  --> r : Rapid ψ
  obtain ⟨m, a, b⟩ := exists_spinOrbitals (n := 2*nB) (· % 2) (f := fun p => md (p/2)) (by omega) hP r n (fun _ _ => mdr _) (psd_congr F.2.1 fun p _ q _ => by
    --> p : ℕ;  x✝¹ : p < 2 * nB;  q : ℕ;  x✝ : q < 2 * nB
    --> ⊢ kd p q - kd (p % 2) (q % 2) * ∑ i ∈ range nB, Cm (p / 2) i * CS (q / 2) i = SpinOrbitals.δ p q - SpinOrbitals.δ (p % 2) (q % 2) * ∫ (y : Space), md (p / 2) y * md (q / 2) y
    simp only [md, cb2 _ _ _ _ Gr Gr, SS_eq, CS, mul_assoc, kd, SpinOrbitals.δ]; /-> ⊢ ↑(if p = q then 1 else 0) - ↑(if p % 2 = q % 2 then 1 else 0) * ∑ i ∈ range nB, Cm (p / 2) i * ∑ j ∈ range nB, SS i j * Cm (q / 2) j = (if p = q then 1 else 0) - (if p % 2 = q % 2 then 1 else 0) * ∑ x ∈ range nB, ∑ x_1 ∈ range nB, Cm (p / 2) x * (SS x x_1 * Cm (q / 2) x_1) -/ simp only [mul_sum, Nat.cast_ite, Nat.cast_one, Nat.cast_zero])
  --> m : SpinOrbitals (fun x => x % 2) (spinCount 18 9)
  --> a : ∀ p < 2 * nB, ∀ q < 2 * nB, p % 2 = q % 2 → m.γ p q = spinRdm₁ 9 ψ (p % 2) (md (p / 2)) (md (q / 2))
  --> b : ∀ p < 2 * nB, ∀ q < 2 * nB, ∀ r < 2 * nB, ∀ s < 2 * nB, p % 2 = r % 2 → q % 2 = s % 2 → m.Γ p q r s = spinRdm₂ 9 ψ (p % 2) (q % 2) (md (p / 2)) (md (q / 2)) (md (r / 2)) (md (s / 2))
  have k {p s} (hp : p < nB) (hs : s < 2) : so p s < 2*nB ∧ so p s % 2 = s ∧ so p s / 2 = p := by unfold so; /-> ⊢ 2 * p + s < 2 * nB ∧ (2 * p + s) % 2 = s ∧ (2 * p + s) / 2 = p -/ omega
  have e1 : S2 nB nB NN (g1 m) = ∑ s ∈ range 2, S2 nB nB NN fun p q => spinRdm₁ 9 ψ s (md p) (md q) := by
    simp only [S2, g1, mul_sum]; rw [pull2]; refine scr fun s hs => scr fun p hp => scr fun q hq => ?_
    --> s : ℕ;  hs : s < 2;  p : ℕ;  hp : p < nB;  q : ℕ;  hq : q < nB
    --> ⊢ NN p q * m.γ (so p s) (so q s) = NN p q * spinRdm₁ 9 ψ s (md p) (md q)
    rw [a] <;> simp only [k hp hs, k hq hs]
  have le : nP ≤ nB := Nat.le_add_right ..
  have e2 {c} (h : c ≤ nB) (Z) : S4 c c nP nP Z (g2 m) = S4 c c nP nP Z fun p q r u => ∑ s ∈ range 2, ∑ t ∈ range 2, spinRdm₂ 9 ψ s t (md p) (md q) (md r) (md u) := by
    refine scr fun p hp => scr fun q hq => scr fun r hr => scr fun u hu => congrArg _ (scr fun s hs => scr fun t ht => ?_)
    --> p : ℕ;  hp : p < c;  q : ℕ;  hq : q < c;  r : ℕ;  hr : r < nP;  u : ℕ;  hu : u < nP;  s : ℕ
    --> hs : s < 2;  t : ℕ;  ht : t < 2
    --> ⊢ m.Γ (so p s) (so q t) (so r s) (so u t) = spinRdm₂ 9 ψ s t (md p) (md q) (md r) (md u)
    rw [b] <;> simp only [k (hp.trans_le h) hs, k (hq.trans_le h) ht, k (hr.trans_le le) hs, k (hu.trans_le le) ht]
  have x := sos m S; have y := pairs P R.1 hψ
  --> x : 0 ≤ Lam (g2 m) / 2 + S2 nB nB NN (g1 m) + csos
  --> y : (Lam fun p q r u => ∑ s ∈ range 2, ∑ t ∈ range 2, spinRdm₂ 9 ψ s t (md p) (md q) (md r) (md u)) ≤ 2 * ∑ i, ∑ j < i, ∫ (x : Config 18), wsr (x i - x j) * ψ x ^ 2
  simp only [Lam, e1, e2 le, e2 le_rfl, Ng_eq F hP r] at x y ⊢; linarith
lemma lower (P : Pt.Facts) (B : Bx.Facts) (R : Pr.Facts) (S : So.Facts) (F : Lo.Facts) {t} (ht : t ∈ Set.Icc (1.6:ℝ) 2.4) : LOW ≤ curve t := by
  obtain ⟨v, hv, h1, h2⟩ := exists_mesh_cell (x := t) (m := 4) (fun v => 1.6+0.2*v) (by omega) (by norm_num at ht ⊢; /-> ht : 8 / 5 ≤ t ∧ t ≤ 12 / 5  ⊢ 8 / 5 ≤ t ∧ t ≤ 12 / 5 -/ exact ht)
  --> v : ℕ;  hv : v < 4;  h1 : 1.6 + 0.2 * ↑v ≤ t;  h2 : t ≤ 1.6 + 0.2 * ↑(v + 1)
  push_cast at h2
  --> h2 : t ≤ 1.6 + 0.2 * (↑v + 1)
  obtain ⟨l, l0, l1, et⟩ : ∃ l : ℝ, 0 ≤ l ∧ l ≤ 1 ∧ 1.6+0.2*((v:ℝ)+l) = t := ⟨5*t-8-v, by linarith, by linarith, by ring⟩
  have l2 := sub_nonneg.2 l1
  --> l2 : 0 ≤ 1 - l
  rw [curve, (regular_molecule ..).le_groundEnergy_iff_states]
  --> ⊢ ∀ (ψ : (Fin 18 → Space) → ℝ), (molecule 18 9 (still ++ shifted t moving)).IsState ψ → LOW ≤ (molecule 18 9 (still ++ shifted t moving)).energy ψ
  rintro ψ ⟨a, b, hP, n⟩
  --> ψ : (Fin 18 → Space) → ℝ;  a : ContDiff ℝ (↑⊤) ψ;  b : HasCompactSupport ψ
  --> hP : (molecule 18 9 (still ++ shifted t moving)).Allowed ψ;  n : ∫ (x : Fin 18 → Space), ψ x ^ 2 = 1
  have hψ : Test ψ := ⟨a, b⟩; have r := hψ.trial.rapid; have tr := hψ.trial
  --> r : Rapid ψ;  tr : Trial ψ
  have o (s) := lift_spin (up := 9) (t := range nM) (f := G) (e := -(dlt + (kap + ∑ A ∈ range 5, cA A))) (M := fun p q => (1-l) * ZZ v p q + l * ZZ (v+1) p q - Ng p q) s (by omega) hψ (vtw t) (fun _ _ => Gr _) fun u hu => by
    --> s : ℕ;  u : Space → ℝ;  hu : Test u
    --> ⊢ -(dlt + (kap + ∑ A ∈ range 5, cA A)) * ∫ (y : Space), u y ^ 2 ≤ form₁ (vt t) u u + ∑ a ∈ range nM, ∑ b ∈ range nM, ((1 - l) * ZZ v a b + l * ZZ (v + 1) a b - Ng a b) * ((∫ (y : Space), G a y * u y) * ∫ (y : Space), G b y * u y)
    have q (w) (h : w < 5) := quad_nonneg (F.2.2.1 w h) fun p => ∫ x, G p x * u x
    --> q : ∀ w < 5, 0 ≤ quad nM (fun p q => Low w p q + (ZZ w p q - Ng p q)) fun p => ∫ (x : Space), G p x * u x
    have e (M : ℕ → ℕ → ℝ) (x : ℕ → ℝ) : ∑ a ∈ range nM, ∑ b ∈ range nM, M a b * (x a * x b) = quad nM M x := by unfold quad; /-> ⊢ ∑ a ∈ range nM, ∑ b ∈ range nM, M a b * (x a * x b) = ∑ i ∈ range nM, ∑ j ∈ range nM, x i * M i j * x j -/ sums
    have i := interp P hv l0 l1 hu; rw [et] at i
    --> i : (1 - l) * qv v u + l * qv (v + 1) u ≤ form₁ (vt t) u u + (kap + ∑ A ∈ range 5, cA A) * ∫ (x : Space), u x ^ 2
    rw [e]; simp only [quad_add, quad_sub, quad_mul] at q ⊢
    --> q : ∀ w < 5, 0 ≤ (quad nM (Low w) fun p => ∫ (x : Space), G p x * u x) + ((quad nM (ZZ w) fun p => ∫ (x : Space), G p x * u x) - quad nM Ng fun p => ∫ (x : Space), G p x * u x)
    --> ⊢ … ≤ form₁ (vt t) u u + ((((1 - l) * quad nM (ZZ v) fun a => ∫ (y : Space), G a y * u y) + l * quad nM (ZZ (v + 1)) fun a => ∫ (y : Space), G a y * u y) - quad nM Ng fun a => ∫ (y : Space), G a y * u y)
    linear_combination i + (1-l) * (q v (by omega) + (base B (v := v) (by omega)).low hu) + l * (q (v+1) (by omega) + (base B (v := v+1) (by omega)).low hu)
  --> o : ∀ (s : ℕ), (↑(spinCount 18 9 s) * -(dlt + (kap + ∑ A ∈ range 5, cA A)) * ∫ (x : Config 18), ψ x ^ 2) - ∑ a ∈ range nM, ∑ b ∈ range nM, ((1 - l) * ZZ v a b + l * ZZ (v + 1) a b - Ng a b) * spinRdm₁ 9 ψ s (G a) (G b) ≤ ∑ i with spin 9 i = s, ((∫ (x : Config 18), gradSqOf i ψ x) / 2 + ∫ (x : Config 18), vt t (x i) * ψ x ^ 2)
  have z (w s) := (sum_spinRdm₁_mem (n := nM) (M := ZZ w) (f := G) s hP r (fun _ _ => Gr _) (psd_gram _ _ fun p k => Zf w k p)).2
  --> z : ∀ (w s : ℕ), ∑ a ∈ range nM, ∑ b ∈ range nM, ZZ w a b * spinRdm₁ 9 ψ s (G a) (G b) ≤ (∑ a ∈ range nM, ∑ b ∈ range nM, ZZ w a b * ∫ (y : Space), G a y * G b y) * ∫ (x : Config 18), ψ x ^ 2
  have O := add_spins (o 0) (o 1); clear o
  have T := twob P R S F hP hψ n
  --> T : 0 ≤ ((∑ i, ∑ j < i, ∫ (x : Config 18), wsr (x i - x j) * ψ x ^ 2) + ∑ s ∈ range 2, S2 nM nM Ng fun p q => spinRdm₁ 9 ψ s (G p) (G q)) + csos
  have V := vnn v l0 l1; rw [et] at V
  --> V : (1 - l) * vlin v v + l * vlin v (v + 1) ≤ nuclearRepulsion (still ++ shifted t moving)
  have E : (∑ i, ∫ x, vt t (x i) * ψ x^2) + (∑ i, ∑ j ∈ Iio i, ∫ x, wsr (x i - x j) * ψ x^2) + (nuclearRepulsion (still ++ shifted t moving) - Numerics.cons) * ∫ x, ψ x^2 ≤ ∫ x, (molecule 18 9 (still ++ shifted t moving)).potential x * ψ x^2 := by
    have w := (regular_molecule 18 9 (still ++ shifted t moving)).weight
    --> w : Weight (molecule 18 9 (still ++ shifted t moving)).potential
    have i1 (i : Fin 18) : Integrable fun x : Config 18 => vt t (x i) * ψ x^2 := by fun_prop
    have i2 (i j : Fin 18) : Integrable fun x : Config 18 => wsr (x i - x j) * ψ x^2 := by have := wsw i j; /-> this : Weight fun y => wsr (y i - y j) -/ fun_prop
    have i3 (i : Fin 18) := integrable_finsetSum (Iio i) fun j _ => i2 i j
    --> i3 : ∀ (i : Fin 18), Integrable (fun a => ∑ i_1 < i, wsr (a i - a i_1) * ψ a ^ 2) volume
    have i4 := integrable_finsetSum univ fun i _ => i1 i
    --> i4 : Integrable (fun a => ∑ i, vt t (a i) * ψ a ^ 2) volume
    have i5 := integrable_finsetSum univ fun i _ => i3 i
    --> i5 : Integrable (fun a => ∑ i, ∑ i_1 < i, wsr (a i - a i_1) * ψ a ^ 2) volume
    simp only [← integral_finsetSum _ fun j _ => i2 _ j]
    --> ⊢ (… + ∑ x, ∫ (a : Config 18), ∑ i < x, wsr (a x - a i) * ψ a ^ 2) + … ≤ …
    rw [← integral_finsetSum _ fun i _ => i1 i, ← integral_finsetSum _ fun i _ => i3 i, ← integral_const_mul, ← integral_add i4 i5, ← integral_add (i4.fun_add i5) (by fun_prop)]
    --> ⊢ ∫ (a : Config 18), ∑ i, vt t (a i) * ψ a ^ 2 + ∑ i, ∑ i_1 < i, wsr (a i - a i_1) * ψ a ^ 2 + … * ψ a ^ 2 ≤ …
    refine integral_mono ((i4.fun_add i5).fun_add (by fun_prop)) (by fun_prop) fun x => ?_
    --> x : Config 18
    --> ⊢ ∑ i, vt t (x i) * ψ x ^ 2 + ∑ i, ∑ i_1 < i, wsr (x i - x i_1) * ψ x ^ 2 + … * ψ x ^ 2 ≤ …
    simp only [← sum_mul, ← add_mul]; refine mul_le_mul_of_nonneg_right ?_ (sq_nonneg _)
    --> ⊢ ∑ i, vt t (x i) + ∑ i, ∑ i_1 < i, wsr (x i - x i_1) + … ≤ …
    have e (y) : vt t y = ∑ A ∈ range 4, phi A ‖y - vec (cen A)‖ - ((still ++ shifted t moving).map fun n => n.1/‖y - n.2‖).sum := by
      simp [vt, nucl, sum_range_succ, Rn, ZA, show ∀ r, phi 4 r = 0 by simp [phi, nl]]; /-> ⊢ 8 / ‖y - vec (cen 0)‖ + 8 / ‖y - vec (cen 1)‖ + ‖y - vec (cen 2)‖⁻¹ + ‖y - !₂[0, 0, t]‖⁻¹ = 8 / ‖y - vec (cen 0)‖ + (8 / ‖y - vec (cen 1)‖ + (‖y - vec (cen 2)‖⁻¹ + ‖y - !₂[0, 0, t]‖⁻¹)) -/ ring
    simp only [molecule, coulomb, e, wsr, sum_sub_distrib]; /-> ⊢ ∑ x_1, ∑ A ∈ range 4, phi A ‖x x_1 - vec (cen A)‖ - ∑ x_1, (List.map (fun n => n.1 / ‖x x_1 - n.2‖) (still ++ shifted t moving)).sum + (∑ x_1, ∑ x_2 < x_1, 1 / ‖x x_1 - x x_2‖ - ∑ x_1, ∑ x_2 < x_1, Pk ‖x x_1 - x x_2‖) + … ≤ ∑ x_1, ∑ j < x_1, 1 / ‖x x_1 - x j‖ - ∑ x_1, (List.map (fun n => n.1 / ‖x x_1 - n.2‖) (still ++ shifted t moving)).sum + nuclearRepulsion (still ++ shifted t moving) -/ linarith [ons x]
  rw [energy_eq (regular_molecule ..).weight tr]
  --> ⊢ LOW ≤ ∑ i, (∫ (x : Config 18), gradSqOf i ψ x) / (2 * ….mass i) + ∫ (x : Fin 18 → Space), (molecule 18 9 (still ++ shifted t moving)).potential x * ψ x ^ 2
  have f0 := F.2.2.2.1 v hv 0 (by omega); have f1 := F.2.2.2.1 v hv 1 (by omega)
  --> f0 : LOW ≤ Ef (v + 0) + vlin v (v + 0);  f1 : LOW ≤ Ef (v + 1) + vlin v (v + 1)
  simp only [n, SS_eq, mul_one, sum2, S2, Ef, add_zero, show ∀ i, (molecule 18 9 (still ++ shifted t moving)).mass i = 1 from fun _ => rfl] at z T E f0 f1 ⊢
  --> f1 : LOW ≤ -18 * (dlt + (kap + ∑ A ∈ range 5, cA A)) - 2 * ∑ p ∈ range nM, ∑ q ∈ range nM, ZZ (v + 1) p q * SS p q - csos - Numerics.cons + vlin v (v + 1)
  --> z : ∀ (w s : ℕ), … ≤ ∑ x ∈ range nM, ∑ x_1 ∈ range nM, ZZ w x x_1 * SS x x_1
  --> T : 0 ≤ … + (∑ x ∈ range nM, ∑ x_1 ∈ range nM, Ng x x_1 * spinRdm₁ 9 ψ 0 (G x) (G x_1) + ∑ x ∈ range nM, ∑ x_1 ∈ range nM, Ng x x_1 * spinRdm₁ 9 ψ 1 (G x) (G x_1)) + csos
  --> E : ((∑ i, ∫ (x : Fin 18 → Space), vt t (x i) * ψ x ^ 2) + ∑ i, ∑ j < i, ∫ (x : Fin 18 → Space), wsr (x i - x j) * ψ x ^ 2) + (nuclearRepulsion (still ++ shifted t moving) - Numerics.cons) ≤ ∫ (x : Fin 18 → Space), (molecule 18 9 (still ++ shifted t moving)).potential x * ψ x ^ 2
  --> f0 : LOW ≤ -18 * (dlt + (kap + ∑ A ∈ range 5, cA A)) - 2 * ∑ x ∈ range nM, ∑ x_1 ∈ range nM, ZZ v x x_1 * SS x x_1 - csos - Numerics.cons + vlin v v
  --> ⊢ LOW ≤ ∑ x, (∫ (x_1 : Config 18), gradSqOf x ψ x_1) / 2 + …
  have c0 : spinCount 18 9 0 = 9 := rfl
  have c1 : spinCount 18 9 1 = 9 := rfl
  have d (a b c g : ℝ) : ((1-l)*a + l*b - c)*g = (1-l)*(a*g) + l*(b*g) - c*g := by ring
  simp only [d, n, c0, c1, sum_add_distrib, sum_sub_distrib, ← mul_sum, Nat.cast_ofNat] at O
  linear_combination O + T + V + E + (1-l) * (f0 + z v 0 + z v 1) + l * (f1 + z (v+1) 0 + z (v+1) 1)
end HP
end
end

-- Module Wk
section
noncomputable section
namespace HP
open Finset Sum
variable {O V X : Type} [Fintype O] [Fintype V] [DecidableEq O] [DecidableEq V] [AddCommGroup X] [Module ℝ X]
/-- Spin-free excitation operators on a closed shell. -/
structure Sh (O V X : Type) [DecidableEq O] [DecidableEq V] [AddCommGroup X] [Module ℝ X] where
  E : O ⊕ V → O ⊕ V → Module.End ℝ X
  z : X
  cm : ∀ p q r s x, E p q (E r s x) = E r s (E p q x) + (if q = r then (1:ℝ) else 0) • E p s x - (if p = s then (1:ℝ) else 0) • E r q x
  zv : ∀ p a, E p (inr a) z = 0
  zo : ∀ i j, E (inl i) (inl j) z = (if i = j then (2:ℝ) else 0) • z
variable (S : Sh O V X)
def Sh.e (a : V) (i : O) := S.E (inr a) (inl i)
def dlt1 {T : Type} [DecidableEq T] (a b : T) : ℝ := if a = b then 1 else 0
lemma Sh.vo (a i) : S.E (inr a) (inl i) = S.e a i := rfl
lemma Sh.ee (a i b j x) : S.e a i (S.e b j x) = S.e b j (S.e a i x) := by unfold Sh.e; rw [S.cm]; /-> ⊢ (S.E (inr b) (inl j)) ((S.E (inr a) (inl i)) x) + (if inl i = inr b then 1 else 0) • (S.E (inr a) (inl j)) x - (if inr a = inl j then 1 else 0) • (S.E (inr b) (inl i)) x = (S.E (inr b) (inl j)) ((S.E (inr a) (inl i)) x) -/ simp
lemma Sh.oo (k l a i x) : S.E (inl k) (inl l) (S.e a i x) = S.e a i (S.E (inl k) (inl l) x) - dlt1 k i • S.e a l x := by unfold Sh.e; rw [S.cm]; /-> ⊢ (S.E (inr a) (inl i)) ((S.E (inl k) (inl l)) x) + (if inl l = inr a then 1 else 0) • (S.E (inl k) (inl i)) x - (if inl k = inl i then 1 else 0) • (S.E (inr a) (inl l)) x = (S.E (inr a) (inl i)) ((S.E (inl k) (inl l)) x) - dlt1 k i • (S.E (inr a) (inl l)) x -/ simp [dlt1]
lemma Sh.vv (c d a i x) : S.E (inr c) (inr d) (S.e a i x) = S.e a i (S.E (inr c) (inr d) x) + dlt1 d a • S.e c i x := by unfold Sh.e; rw [S.cm]; /-> ⊢ (S.E (inr a) (inl i)) ((S.E (inr c) (inr d)) x) + (if inr d = inr a then 1 else 0) • (S.E (inr c) (inl i)) x - (if inr c = inl i then 1 else 0) • (S.E (inr a) (inr d)) x = (S.E (inr a) (inl i)) ((S.E (inr c) (inr d)) x) + dlt1 d a • (S.E (inr c) (inl i)) x -/ simp [dlt1]
lemma Sh.ov (k c a i x) : S.E (inl k) (inr c) (S.e a i x) = S.e a i (S.E (inl k) (inr c) x) + dlt1 c a • S.E (inl k) (inl i) x - dlt1 k i • S.E (inr a) (inr c) x := by unfold Sh.e; rw [S.cm]; /-> ⊢ (S.E (inr a) (inl i)) ((S.E (inl k) (inr c)) x) + (if inr c = inr a then 1 else 0) • (S.E (inl k) (inl i)) x - (if inl k = inl i then 1 else 0) • (S.E (inr a) (inr c)) x = (S.E (inr a) (inl i)) ((S.E (inl k) (inr c)) x) + dlt1 c a • (S.E (inl k) (inl i)) x - dlt1 k i • (S.E (inr a) (inr c)) x -/ simp [dlt1]
lemma Sh.z2 (i j) : S.E (inl i) (inl j) S.z = (2*dlt1 i j) • S.z := by simp [S.zo, dlt1]
def Sh.H (h : O ⊕ V → O ⊕ V → ℝ) (g : O ⊕ V → O ⊕ V → O ⊕ V → O ⊕ V → ℝ) (β : X →ₗ[ℝ] ℝ) (x : X) :=
  ∑ p, ∑ q, h p q * β (S.E p q x) + (∑ p, ∑ q, ∑ r, ∑ s, g p q r s * (β (S.E p q (S.E r s x)) - (if q = r then (1:ℝ) else 0) * β (S.E p s x))) / 2
macro "wick" : tactic => `(tactic| simp only [Sh.vo, Sh.oo, Sh.vv, Sh.ov, Sh.z2, Sh.zv, map_add, map_sub, map_smul, map_zero, smul_zero, smul_eq_mul, mul_zero, zero_mul, add_zero, zero_add, sub_zero, sum_const_zero, Sum.inl.injEq, Sum.inr.injEq, reduceCtorEq, if_false, *])
macro "dl1" : tactic => `(tactic| (simp only [mul_add, mul_sub, sum_add_distrib, sum_sub_distrib, dlt1, mul_ite, ite_mul, mul_one, one_mul, mul_zero, zero_mul, Finset.sum_ite_irrel, Finset.sum_const_zero, Finset.sum_ite_eq, Finset.sum_ite_eq', Finset.mem_univ, if_true]))
variable (h : O ⊕ V → O ⊕ V → ℝ) (g : O ⊕ V → O ⊕ V → O ⊕ V → O ⊕ V → ℝ) (β : X →ₗ[ℝ] ℝ)
def fk (p q) := h p q + ∑ k, (2 * g (inl k) (inl k) p q - g (inl k) p (inl k) q)
def e0 := ∑ i, (h (inl i) (inl i) + fk h g (inl i) (inl i))
def Sy := (∀ p q r s, g p q r s = g q p r s) ∧ ∀ p q r s, g p q r s = g r s p q
lemma Sy.b {g : O ⊕ V → O ⊕ V → O ⊕ V → O ⊕ V → ℝ} (y : Sy g) (p q r s) : g p q r s = g p q s r := by rw [y.2, y.1, y.2]
lemma Sh.H0 (y : Sy g) (b0 : β S.z = 1) (b1 : ∀ a i x, β (S.e a i x) = 0) : S.H h g β S.z = e0 h g := by
  simp only [Sh.H, Fintype.sum_sum_type]; wick; dl1
  --> ⊢ ∑ x, h (inl x) (inl x) * 2 + (∑ x, ∑ x_1, g (inl x) (inl x) (inl x_1) (inl x_1) * (2 * 2) - ∑ x, ∑ x_1, g (inl x) (inl x_1) (inl x_1) (inl x) * 2 + (∑ x, ∑ x_1, g (inl x) (inr x_1) (inr x_1) (inl x) * 2 - ∑ x, ∑ x_1, g (inl x) (inr x_1) (inr x_1) (inl x) * 2)) / 2 = e0 h g
  simp only [e0, fk, sum_add_distrib, sum_sub_distrib, mul_comm _ (2:ℝ), ← mul_sum, ← sum_mul]
  have e (i j : O) : g (inl i) (inl j) (inl j) (inl i) = g (inl j) (inl i) (inl j) (inl i) := y.1 ..
  rw [sum_comm (f := fun i j : O => g (inl j) (inl j) (inl i) (inl i)), sc fun i => sc (e i)]; ring
lemma Sh.H2 (y : Sy g) (b0 : β S.z = 1) (b1 : ∀ a i x, β (S.e a i x) = 0) (a i b j) : S.H h g β (S.e a i (S.e b j S.z)) = 4 * g (inl i) (inr a) (inl j) (inr b) - 2 * g (inl i) (inr b) (inl j) (inr a) := by
  simp only [Sh.H, Fintype.sum_sum_type]; wick; dl1
  --> ⊢ (g (inl i) (inr a) (inl j) (inr b) * (2 * 2) + (g (inl j) (inr b) (inl i) (inr a) * (2 * 2) - g (inl i) (inr b) (inl j) (inr a) * 2) - g (inl j) (inr a) (inl i) (inr b) * 2) / 2 = …
  rw [y.2 (inl j) (inr b), y.2 (inl j) (inr a)]; /-> ⊢ (… + (g (inl i) (inr a) (inl j) (inr b) * (2 * 2) - …) - g (inl i) (inr b) (inl j) (inr a) * 2) / 2 = … -/ ring
def T5 (a : O → ℝ) (b : V → ℝ) (c : O → O → ℝ) (d : O → V → ℝ) (e : V → V → ℝ) :=
  ∑ x, a x + ∑ x, b x + ∑ x, ∑ y, c x y + ∑ x, ∑ y, d x y + ∑ x, ∑ y, e x y
lemma T5a (a b c d e a' b' c' d' e') : T5 (O := O) (V := V) a b c d e + T5 a' b' c' d' e' = T5 (a+a') (b+b') (c+c') (d+d') (e+e') := by simp [T5, sum_add_distrib]; /-> ⊢ ∑ x, a x + ∑ x, b x + ∑ x, ∑ y, c x y + ∑ x, ∑ y, d x y + ∑ x, ∑ y, e x y + (∑ x, a' x + ∑ x, b' x + ∑ x, ∑ y, c' x y + ∑ x, ∑ y, d' x y + ∑ x, ∑ y, e' x y) = ∑ x, a x + ∑ x, a' x + (∑ x, b x + ∑ x, b' x) + (∑ x, ∑ y, c x y + ∑ x, ∑ y, c' x y) + (∑ x, ∑ y, d x y + ∑ x, ∑ y, d' x y) + (∑ x, ∑ y, e x y + ∑ x, ∑ y, e' x y) -/ ring
lemma T5s (a b c d e a' b' c' d' e') : T5 (O := O) (V := V) a b c d e - T5 a' b' c' d' e' = T5 (a-a') (b-b') (c-c') (d-d') (e-e') := by simp [T5]; /-> ⊢ ∑ x, a x + ∑ x, b x + ∑ x, ∑ y, c x y + ∑ x, ∑ y, d x y + ∑ x, ∑ y, e x y - (∑ x, a' x + ∑ x, b' x + ∑ x, ∑ y, c' x y + ∑ x, ∑ y, d' x y + ∑ x, ∑ y, e' x y) = ∑ x, a x - ∑ x, a' x + (∑ x, b x - ∑ x, b' x) + (∑ x, ∑ x_1, c x x_1 - ∑ x, ∑ x_1, c' x x_1) + (∑ x, ∑ x_1, d x x_1 - ∑ x, ∑ x_1, d' x x_1) + (∑ x, ∑ x_1, e x x_1 - ∑ x, ∑ x_1, e' x x_1) -/ ring
lemma T5d (a b c d e) : T5 (O := O) (V := V) a b c d e / 2 = T5 (a · / 2) (b · / 2) (c · · / 2) (d · · / 2) (e · · / 2) := by simp [T5, ← sum_div]; /-> ⊢ (∑ x, a x + ∑ x, b x + ∑ x, ∑ y, c x y + ∑ x, ∑ y, d x y + ∑ x, ∑ y, e x y) / 2 = (∑ x, a x) / 2 + (∑ x, b x) / 2 + (∑ i, ∑ i_1, c i i_1) / 2 + (∑ i, ∑ i_1, d i i_1) / 2 + (∑ i, ∑ i_1, e i i_1) / 2 -/ ring
lemma ssym {f k : O → O → ℝ} (h : ∀ x y, f x y + f y x = k x y + k y x) : ∑ x, ∑ y, f x y = ∑ x, ∑ y, k x y := by
  have := sc (A := univ) fun x => sc (A := univ) (h x)
  simp only [sum_add_distrib] at this
  linarith [sum_comm (s := univ) (t := univ) (f := f), sum_comm (s := univ) (t := univ) (f := k)]
def PR (τ : O → O → V → V → ℝ) (i j : O) (a b : V) := ∑ c, fk h g (inr c) (inr a) * τ i j c b - ∑ k, fk h g (inl i) (inl k) * τ k j a b +
  ∑ k, ∑ c, ((2 * g (inl i) (inr a) (inl k) (inr c) - g (inl i) (inl k) (inr c) (inr a)) * τ k j c b - g (inl i) (inr b) (inl k) (inr c) * τ k j c a - g (inl j) (inl k) (inr c) (inr a) * τ i k c b)
set_option maxHeartbeats 2000000 in
lemma Sh.HD (y : Sy g) (τ : O → O → V → V → ℝ) (b0 : β S.z = 0) (b1 : ∀ a i, β (S.e a i S.z) = 0) (b2 : ∀ a i b j, β (S.e a i (S.e b j S.z)) = τ i j a b)
    (b3 : ∀ a i b j c k x, β (S.e a i (S.e b j (S.e c k x))) = 0) (a i b j) : S.H h g β (S.e a i (S.e b j S.z)) = e0 h g * τ i j a b + ∑ k, ∑ l, g (inl i) (inl k) (inl j) (inl l) * τ k l a b + ∑ c, ∑ d, g (inr c) (inr a) (inr d) (inr b) * τ i j c d + PR h g τ i j a b + PR h g τ j i b a := by
  simp only [Sh.H, Fintype.sum_sum_type]; wick; dl1
  have ts (i j a b) : τ i j a b = τ j i b a := by rw [← b2, ← b2, S.ee]
  have t1 (f : O → ℝ) : ∑ x, f x = T5 (V := V) f 0 0 0 0 := by simp [T5]
  have t2 (f : V → ℝ) : ∑ x, f x = T5 (O := O) 0 f 0 0 0 := by simp [T5]
  have t3 (f : O → O → ℝ) : ∑ x, ∑ y, f x y = T5 (V := V) 0 0 f 0 0 := by simp [T5]
  have t4 (f : O → V → ℝ) : ∑ x, ∑ y, f x y = T5 0 0 0 f 0 := by simp [T5]
  have t5 (f : V → O → ℝ) : ∑ x, ∑ y, f x y = T5 0 0 0 (fun x y => f y x) 0 := by rw [sum_comm, t4]
  have t6 (f : V → V → ℝ) : ∑ x, ∑ y, f x y = T5 (O := O) 0 0 0 0 f := by simp [T5]
  simp only [PR, e0, fk, add_mul, sum_mul, sum_add_distrib]
  simp only [t3, t4, t5, t6]; simp only [t1, t2]; simp only [T5a, T5s, T5d]
  clear t1 t2 t3 t4 t5 t6 b0 b1 b2 b3
  have y3 := y.b; obtain ⟨y1, y2⟩ := y
  --> y3 : ∀ (p q r s : O ⊕ V), g p q r s = g p q s r;  y1 : ∀ (p q r s : O ⊕ V), g p q r s = g q p r s
  --> y2 : ∀ (p q r s : O ⊕ V), g p q r s = g r s p q  ⊢ (long)
  refine congrArg₂ _ (congrArg₂ _ (congrArg₂ _ (congrArg₂ _ (sc fun k => ?_) (sc fun c => ?_)) (ssym fun k l => ?_)) (sc fun k => sc fun c => ?_)) (ssym fun c d => ?_) <;>
    simp only [Pi.add_apply, Pi.sub_apply, Pi.zero_apply, add_zero, zero_add, sub_zero]
  --> k : O
  --> ⊢ h (inl k) (inl k) * (2 * τ i j a b) - h (inl j) (inl k) * τ i k a b - h (inl i) (inl k) * τ k j a b + 0 / 2 = h (inl k) (inl k) * τ i j a b + h (inl k) (inl k) * τ i j a b + (0 - h (inl i) (inl k) * τ k j a b) + (0 - h (inl j) (inl k) * τ k i b a)
  · rw [ts k i b a]; /-> ⊢ … = … + (0 - h (inl j) (inl k) * τ i k a b) -/ ring
  --> c : V
  --> ⊢ h (inr c) (inr b) * τ i j a c + h (inr c) (inr a) * τ i j c b + 0 / 2 = h (inr c) (inr a) * τ i j c b + h (inr c) (inr b) * τ j i c a
  · rw [ts j i c a]; /-> ⊢ … = h (inr c) (inr a) * τ i j c b + h (inr c) (inr b) * τ i j a c -/ ring
  --> k l : O  ⊢ (long)
  · rw [ts k i b a, ts l i b a]; simp only [y1, y2, y3]; ring
  --> k : O;  c : V  ⊢ (long)
  · rw [ts j i c a, ts i k a c, ts k j a c, ts i k c b, ts j k c a, ts k j a c]; simp only [y1, y2, y3]; ring
  --> c d : V  ⊢ (long)
  · simp only [y1, y2, y3]; ring
def Sh.D (t : O → O → V → V → ℝ) : X := ∑ i, ∑ j, ∑ a, ∑ b, t i j a b • S.e a i (S.e b j S.z)
def Sh.HL : X →ₗ[ℝ] ℝ := ∑ p, ∑ q, h p q • β ∘ₗ S.E p q + (1/2:ℝ) • ∑ p, ∑ q, ∑ r, ∑ s, g p q r s • (β ∘ₗ S.E p q ∘ₗ S.E r s - (if q = r then (1:ℝ) else 0) • β ∘ₗ S.E p s)
lemma Sh.HLe (x) : S.H h g β x = S.HL h g β x := by
  simp only [Sh.H, Sh.HL, LinearMap.add_apply, LinearMap.sum_apply, LinearMap.smul_apply, LinearMap.sub_apply, LinearMap.comp_apply, smul_eq_mul]; /-> ⊢ ∑ p, ∑ q, h p q * β ((S.E p q) x) + (∑ p, ∑ q, ∑ r, ∑ s, g p q r s * (β ((S.E p q) ((S.E r s) x)) - (if q = r then 1 else 0) * β ((S.E p s) x))) / 2 = ∑ x_1, ∑ x_2, h x_1 x_2 * β ((S.E x_1 x_2) x) + 1 / 2 * ∑ x_1, ∑ x_2, ∑ x_3, ∑ x_4, g x_1 x_2 x_3 x_4 * (β ((S.E x_1 x_2) ((S.E x_3 x_4) x)) - (if x_2 = x_3 then 1 else 0) * β ((S.E x_1 x_4) x)) -/ ring
lemma Sh.cid (B : X →ₗ[ℝ] X →ₗ[ℝ] ℝ) (ad : ∀ p q u v, B (S.E p q u) v = B u (S.E q p v)) (bc : ∀ u v, B u v = B v u) (n : B S.z S.z = 1) (y : Sy g)
    (hs : ∀ u v, S.H h g (B u) v = S.H h g (B v) u)
    (t τ : O → O → V → V → ℝ) (ts : ∀ i j a b, t i j a b = t j i b a) (hτ : ∀ i j a b, τ i j a b = 8*t i j a b - 4*t i j b a) :
    B (S.z + S.D t) (S.z + S.D t) = 1 + ∑ i, ∑ j, ∑ a, ∑ b, t i j a b * τ i j a b ∧
    S.H h g (B (S.z + S.D t)) (S.z + S.D t) = e0 h g * (1 + ∑ i, ∑ j, ∑ a, ∑ b, t i j a b * τ i j a b) + ∑ i, ∑ j, ∑ a, ∑ b, t i j a b *
      (8 * g (inl i) (inr a) (inl j) (inr b) - 4 * g (inl i) (inr b) (inl j) (inr a) + ∑ k, ∑ l, g (inl i) (inl k) (inl j) (inl l) * τ k l a b + 2 * PR h g τ i j a b
        + ∑ c, ∑ d, g (inr c) (inr a) (inr d) (inr b) * τ i j c d) := by
  have ae (a i u v) : B u (S.e a i v) = B (S.E (inl i) (inr a) u) v := (ad ..).symm
  have z1 (a i x) : B S.z (S.e a i x) = 0 := by simp [ae, S.zv]
  have z2 (a i x) : B (S.e a i x) S.z = 0 := by rw [bc, z1]
  have d0 : B (S.D t) S.z = 0 := by simp [Sh.D, z2]
  have d1 (a i) : B (S.D t) (S.e a i S.z) = 0 := by
    rw [ae]; /-> ⊢ (B ((S.E (inl i) (inr a)) (S.D t))) S.z = 0 -/ simp [Sh.D, Sh.oo, Sh.vv, Sh.ov, Sh.z2, Sh.zv, z2]
  have d3 (a i b j c k x) : B (S.D t) (S.e a i (S.e b j (S.e c k x))) = 0 := by
    rw [ae, ae, ae]; /-> ⊢ (B ((S.E (inl k) (inr c)) ((S.E (inl j) (inr b)) ((S.E (inl i) (inr a)) (S.D t))))) x = 0 -/ simp only [Sh.D, map_sum, map_smul, map_add, map_sub, Sh.oo, Sh.vv, Sh.ov, Sh.z2, Sh.zv, map_zero, smul_zero, add_zero, sub_zero, sum_const_zero, LinearMap.zero_apply]
  have d2 (a i b j) : B (S.D t) (S.e a i (S.e b j S.z)) = τ i j a b := by
    rw [ae, ae, bc]; simp only [Sh.D, map_sum, map_smul, map_add, map_sub, Sh.oo, Sh.vv, Sh.ov, Sh.z2, Sh.zv, map_zero, smul_zero, add_zero, sub_zero, zero_add, z1, n, smul_eq_mul]
    --> ⊢ ∑ x, ∑ x_1, ∑ x_2, ∑ x_3, t x x_1 x_2 x_3 * (dlt1 a x_3 * (2 * dlt1 i x_1 * (dlt1 b x_2 * (2 * dlt1 j x * 1))) + dlt1 a x_2 * (2 * dlt1 i x * (dlt1 b x_3 * (2 * dlt1 j x_1 * 1)) - dlt1 i x_1 * (dlt1 b x_3 * (2 * dlt1 j x * 1))) - dlt1 i x * (dlt1 a x_3 * (dlt1 b x_2 * (2 * dlt1 j x_1 * 1)))) = τ i j a b
    dl1; rw [hτ, ts j i b a, ts j i a b]; /-> ⊢ t i j a b * (2 * 2) + (t i j a b * (2 * 2) - t i j b a * 2) - t i j b a * 2 = 8 * t i j a b - 4 * t i j b a -/ ring
  have L (f : X →ₗ[ℝ] ℝ) : f (S.D t) = ∑ i, ∑ j, ∑ a, ∑ b, t i j a b * f (S.e a i (S.e b j S.z)) := by simp [Sh.D]
  constructor
  --> ⊢ (B (S.z + S.D t)) (S.z + S.D t) = 1 + ∑ i, ∑ j, ∑ a, ∑ b, t i j a b * τ i j a b
  · simp only [map_add, LinearMap.add_apply, n, bc S.z (S.D t), d0]; rw [L]; /-> ⊢ 1 + 0 + (0 + ∑ i, ∑ j, ∑ a, ∑ b, t i j a b * (B (S.D t)) ((S.e a i) ((S.e b j) S.z))) = … -/ simp [d2]
  --> ⊢ S.H h g (B (S.z + S.D t)) (S.z + S.D t) = e0 h g * (1 + ∑ i, ∑ j, ∑ a, ∑ b, t i j a b * τ i j a b) + ∑ i, ∑ j, ∑ a, ∑ b, t i j a b * (8 * g (inl i) (inr a) (inl j) (inr b) - 4 * g (inl i) (inr b) (inl j) (inr a) + ∑ k, ∑ l, g (inl i) (inl k) (inl j) (inl l) * τ k l a b + 2 * PR h g τ i j a b + ∑ c, ∑ d, g (inr c) (inr a) (inr d) (inr b) * τ i j c d)
  have A (β u v) : S.H h g β (u+v) = S.H h g β u + S.H h g β v := by simp only [Sh.HLe, map_add]
  rw [A, hs _ S.z, hs _ (S.D t), A, A, hs (S.D t) S.z, S.H0 h g _ y n z1, S.HLe, S.HLe, L, L]
  --> ⊢ e0 h g + ∑ i, ∑ j, ∑ a, ∑ b, t i j a b * (S.HL h g (B S.z)) ((S.e a i) ((S.e b j) S.z)) + (∑ i, ∑ j, ∑ a, ∑ b, t i j a b * (S.HL h g (B S.z)) ((S.e a i) ((S.e b j) S.z)) + ∑ i, ∑ j, ∑ a, ∑ b, t i j a b * (S.HL h g (B (S.D t))) ((S.e a i) ((S.e b j) S.z))) = …
  simp only [← Sh.HLe, S.H2 h g _ y n z1, S.HD h g _ y τ d0 d1 d2 d3]
  have p : ∑ i, ∑ j, ∑ a, ∑ b, t i j a b * PR h g τ j i b a = ∑ i, ∑ j, ∑ a, ∑ b, t i j a b * PR h g τ i j a b := by
    rw [sum_comm]; refine sc fun i => sc fun j => ?_; rw [sum_comm]; /-> i j : O  ⊢ ∑ y, ∑ x, t j i x y * PR h g τ i j y x = ∑ a, ∑ b, t i j a b * PR h g τ i j a b -/ exact sc fun a => sc fun b => by rw [ts]
  rw [mul_add (e0 h g), mul_one, add_assoc, add_assoc]; congr 1
  simp only [mul_add, sum_add_distrib, p]
  simp only [mul_sum (a := e0 h g), ← sum_add_distrib]
  exact sc fun i => sc fun j => sc fun a => sc fun b => by ring
end HP
end
end

-- Module Ci
section
noncomputable section
namespace HP
open Finset Sum QM.CI
variable (n : ℕ)
def ix : Fin 9 ⊕ Fin n → ℕ | inl i => i | inr a => 9 + a
lemma ixi (p q) : ix n p = ix n q ↔ p = q := by
  rcases p with p | p <;> rcases q with q | q <;> simp [ix, Fin.ext_iff] <;> omega
lemma ixl (p) : ix n p < 9+n := by rcases p with p | p <;> simp only [ix] <;> omega
def Ex (p q : ℕ) : Module.End ℝ QM.CI.Vec := cre (2*p) * ann (2*q) + cre (2*p+1) * ann (2*q+1)
lemma ec (p q r s x) : cre p (ann q (cre r (ann s x))) = (if q = r then (1:ℝ) else 0) • cre p (ann s x) + cre p (cre r (ann s (ann q x))) := by
  rw [ann_cre, ann_ann q s]; /-> ⊢ (cre p) ((if q = r then (ann s) x else 0) - (cre r) (-(ann s) ((ann q) x))) = … -/ split_ifs <;> simp
lemma ExEx (p q r s x) : Ex p q (Ex r s x) = (if q = r then (1:ℝ) else 0) • Ex p s x + ∑ a ∈ range 2, ∑ b ∈ range 2, cre (2*p+a) (cre (2*r+b) (ann (2*s+b) (ann (2*q+a) x))) := by
  simp only [Ex, LinearMap.add_apply, Module.End.mul_apply, map_add, ec, sum_range_succ, sum_range_zero, add_zero, zero_add,
    show 2*q ≠ 2*r+1 by omega, show 2*q+1 ≠ 2*r by omega, show 2*q = 2*r ↔ q = r by omega, Nat.add_right_cancel_iff, if_false]
  module
def sh : Sh (Fin 9) (Fin n) QM.CI.Vec where
  E p q := Ex (ix n p) (ix n q)
  z := basis (range 18)
  cm p q r s x := by
    --> ⊢ (Ex (ix n p) (ix n q)) ((Ex (ix n r) (ix n s)) x) = (Ex (ix n r) (ix n s)) ((Ex (ix n p) (ix n q)) x) + (if q = r then 1 else 0) • (Ex (ix n p) (ix n s)) x - (if p = s then 1 else 0) • (Ex (ix n r) (ix n q)) x
    have h (p q r s) : cre p (cre r (ann s (ann q x))) = cre r (cre p (ann q (ann s x))) := by rw [cre_cre, ann_ann]; /-> ⊢ -(cre r) ((cre p) (-(ann q) ((ann s) x))) = (cre r) ((cre p) ((ann q) ((ann s) x))) -/ simp
    rw [ExEx, ExEx, sum_comm, sum_congr rfl fun _ _ => sum_congr rfl fun _ _ => h ..]; simp only [ixi, @eq_comm _ s p]; /-> ⊢ … + ∑ x_1 ∈ range 2, ∑ x_2 ∈ range 2, (cre (2 * ix n r + x_1)) ((cre (2 * ix n p + x_2)) ((ann (2 * ix n q + x_2)) ((ann (2 * ix n s + x_1)) x))) = … + ∑ x_1 ∈ range 2, ∑ x_2 ∈ range 2, (cre (2 * ix n r + x_1)) ((cre (2 * ix n p + x_2)) ((ann (2 * ix n q + x_2)) ((ann (2 * ix n s + x_1)) x))) + (if q = r then 1 else 0) • (Ex (ix n p) (ix n s)) x - (if p = s then 1 else 0) • (Ex (ix n r) (ix n q)) x -/ abel
  zv p a := by simp [Ex, ix, ann_basis, show ¬2*(9+a.1) < 18 by omega, show ¬2*(9+a.1)+1 < 18 by omega]
  zo i j := by
    --> ⊢ (Ex (ix n (inl i)) (ix n (inl j))) (basis (range 18)) = (if i = j then 2 else 0) • basis (range 18)
    have h (p q) (hp : p < 18) : cre p (ann q (basis (range 18))) = if q = p then basis (range 18) else 0 := by
      have := ann_cre q p (basis (range 18)); rw [cre_basis, if_pos (mem_range.2 hp), map_zero] at this
      --> this : 0 = (if q = p then basis (range 18) else 0) - (cre p) ((ann q) (basis (range 18)))
      exact (sub_eq_zero.1 this.symm).symm
    simp only [Ex, ix, LinearMap.add_apply, Module.End.mul_apply]; rw [h _ _ (by omega), h _ _ (by omega)]
    --> ⊢ ((if 2 * ↑j = 2 * ↑i then basis (range 18) else 0) + if 2 * ↑j + 1 = 2 * ↑i + 1 then basis (range 18) else 0) = …
    split_ifs <;> first | omega | module
lemma she (p q) : (sh n).E p q = Ex (ix n p) (ix n q) := rfl
lemma dcr {M p} (h : p < M) (u v) : QM.CI.dot M u (cre p v) = QM.CI.dot M (ann p u) v := by rw [dot_comm, dot_cre h, dot_comm]
lemma sha (p q u v) : QM.CI.dot (2*(9+n)) ((sh n).E p q u) v = QM.CI.dot (2*(9+n)) u ((sh n).E q p v) := by
  have := ixl n p; have := ixl n q
  --> this✝ : ix n p < 9 + n;  this : ix n q < 9 + n
  simp (disch := omega) only [she, Ex, LinearMap.add_apply, Module.End.mul_apply, map_add, dot_cre, dcr]
lemma shm {p q v} (h : v ∈ sector (2*(9+n)) (· % 2) 9 9) : (sh n).E p q v ∈ sector (2*(9+n)) (· % 2) 9 9 := by
  have := ixl n p
  --> this : ix n p < 9 + n
  exact add_mem (excite_mem h (by omega) (by omega)) (excite_mem h (by omega) (by omega))
lemma shz : (sh n).z ∈ sector (2*(9+n)) (· % 2) 9 9 := basis_mem ⟨range_mono (by omega), by decide, by decide, by decide⟩
lemma shn : QM.CI.dot (2*(9+n)) (sh n).z (sh n).z = 1 := by
  change QM.CI.dot _ (basis _) (basis _) = _; rw [dot_basis (range_mono (by omega))]; /-> ⊢ basis (range 18) (range 18) = 1 -/ simp [basis]
lemma shel (c) (h : ℕ → ℕ → ℝ) (g : ℕ → ℕ → ℕ → ℕ → ℝ) (u v) : element (2*(9+n)) (· % 2) c (fun p q => h (p/2) (q/2)) (fun p q r s => g (p/2) (q/2) (r/2) (s/2)) u v =
    c * QM.CI.dot (2*(9+n)) u v + (sh n).H (fun p q => h (ix n p) (ix n q)) (fun p q r s => g (ix n p) (ix n q) (ix n r) (ix n s)) (QM.CI.dot (2*(9+n)) u) v := by
  have s (f : ℕ → ℝ) : ∑ p ∈ range (2*(9+n)), f p = ∑ p, (f (2*ix n p) + f (2*ix n p+1)) := by
    have e (k) : ∑ p ∈ range (2*k), f p = ∑ p ∈ range k, (f (2*p) + f (2*p+1)) := by
      induction k with
      --> ⊢ ∑ p ∈ range (2 * 0), f p = ∑ p ∈ range 0, (f (2 * p) + f (2 * p + 1))
      | zero => simp
      --> ih : ∑ p ∈ range (2 * k), f p = ∑ p ∈ range k, (f (2 * p) + f (2 * p + 1))
      --> ⊢ ∑ p ∈ range (2 * (k + 1)), f p = ∑ p ∈ range (k + 1), (f (2 * p) + f (2 * p + 1))
      | succ k ih => rw [Nat.mul_succ, sum_range_succ, sum_range_succ, sum_range_succ, ih, add_assoc]
    rw [e, sum_range_add, Fintype.sum_sum_type, sum_range, sum_range]; /-> ⊢ ∑ i, (f (2 * ↑i) + f (2 * ↑i + 1)) + ∑ i, (f (2 * (9 + ↑i)) + f (2 * (9 + ↑i) + 1)) = ∑ a₁, (f (2 * ix n (inl a₁)) + f (2 * ix n (inl a₁) + 1)) + ∑ a₂, (f (2 * ix n (inr a₂)) + f (2 * ix n (inr a₂) + 1)) -/ rfl
  have k (p) : 2*p/2 = p ∧ (2*p+1)/2 = p ∧ 2*p%2 = 0 ∧ (2*p+1)%2 = 1 := by omega
  have l (p) : 2*ix n p < 2*(9+n) ∧ 2*ix n p+1 < 2*(9+n) := by have := ixl n p; /-> this : ix n p < 9 + n -/ omega
  simp only [element, Sh.H, s, k, she, ExEx, ixi, and_self, and_true, and_false, if_true, if_false, zero_ne_one, one_ne_zero, zero_mul, add_zero, zero_add, ← sum_add_distrib, map_add, map_smul, smul_eq_mul, add_sub_cancel_left, map_sum, sum2]
  simp only [Ex, LinearMap.add_apply, Module.End.mul_apply, map_add, dcr (l _).1, dcr (l _).2]
  simp only [mul_add, add_assoc]
end HP
end
end

-- Module Up
def Up.Facts : Prop :=
  (∀ «i» : ℕ, «i» < Numerics.«nU» → (∀ «j» : ℕ, «j» < («i» + (1 : ℕ)) → (((Numerics.«tI» (Numerics.«trin» «i» «j»)) = «i») ∧ ((Numerics.«tJ» (Numerics.«trin» «i» «j»)) = «j»)))) ∧
  (∀ «i» : ℕ, «i» < ((9 : ℕ) + Numerics.«nV») → ((0 : ℝ) < (Numerics.«Wg» «i» «i»))) ∧
  (((9 : … (the rest restates the numerics in Lean)
section
noncomputable section
namespace HP
open Finset QM Numerics Real
lemma sco_eq {s d : ℝ} (hs : 0 < s) : sco s d = 2*√(1/s)/√π * boys 0 (1/s*d) := by
  simp only [sco]; split_ifs with h
  --> h : 1 < d * 10000000000000000  ⊢ erf (√(1 / s) * √d) / √d = 2 * √(1 / s) / √π * boys 0 (1 / s * d)
  · have p : 0 < d := by linarith
    rw [← softCoulomb_eq_erf _ (by positivity), softCoulomb_eq_boys, sq_sqrt p.le, sq_sqrt (by positivity)]
  --> h : ¬1 < d * 10000000000000000
  --> ⊢ 2 * √(1 / s) / √π * boys 0 (1 / s * d) = 2 * √(1 / s) / √π * boys 0 (1 / s * d)
  · rfl
lemma gco {p : ℝ} (hp : 0 < p) (P C : Space) : ∫ x, 1/‖x-C‖ * ga p P x = √(π/p)^3 * sco (1/p) (‖P-C‖^2) := by
  have e : hermiteCoulomb 0 p 0 (P-C) = boys 0 (p*‖P-C‖^2) := by simp [hermiteCoulomb, hermiteGauss_zero, boys, mul_right_comm p]
  simp only [gah]; rw [hermiteGauss_coulomb hp, sco_eq (by positivity), one_div_one_div, e, pow_succ _ 2, sq_sqrt (by positivity), sqrt_div' _ hp.le]; /-> ⊢ 2 * π / p * boys 0 (p * ‖P - C‖ ^ 2) = π / p * (√π / √p) * (2 * √p / √π * boys 0 (p * ‖P - C‖ ^ 2)) -/ field_simp
lemma att_eq (A i j) : ∫ x, 1/‖x - vec (cen A)‖ * (G i x * G j x) = att A i j := by
  simp only [GG, mul_left_comm _ (PK i j), integral_const_mul, gco (exp2 i j), att, SS, Ps, mul_assoc, dv]
def rep (f g : Orbital) := ∫ y, ∫ z, f y * g z / ‖y-z‖
lemma er_eq (i j k l) : rep (G i * G j) (G k * G l) = erf4 i j k l := by
  have := two_eq (K := fun x => 1/‖x‖) (by simpa using Weight.inv_norm (Onto.id (E := Space))) i j k l
  --> this : ∫ (x : Space) (y : Space), G i x * G j x * (G k y * G l y) * (1 / ‖x - y‖) = PK i j * PK k l * (√(π / (ex i + ex j + (ex k + ex l))) ^ 3 * ∫ (x : Space), 1 / ‖x - vec (PP k l)‖ * ga (1 / (Ps i j + Ps k l)) (vec (PP i j)) x)
  simp only [mul_one_div] at this
  --> this : ∫ (x : Space) (y : Space), G i x * G j x * (G k y * G l y) / ‖x - y‖ = …
  refine this.trans ?_
  --> ⊢ PK i j * PK k l * (√(π / (ex i + ex j + (ex k + ex l))) ^ 3 * ∫ (x : Space), 1 / ‖x - vec (PP k l)‖ * ga (1 / (Ps i j + Ps k l)) (vec (PP i j)) x) = erf4 i j k l
  rw [gco (one_div_pos.2 (add_pos (Ps0 _ _) (Ps0 _ _))), one_div_one_div, erf4, ← two_n, dv, d4]; /-> ⊢ PK i j * PK k l * (… * (√(π / (1 / (Ps i j + Ps k l))) ^ 3 * sco (Ps i j + Ps k l) (dsq (PP i j 0 - PP k l 0) (PP i j 1 - PP k l 1) (PP i j 2 - PP k l 2)))) = PK i j * PK k l * (√(π / (ex i + ex j + (ex k + ex l))) * √(π / (1 / (Ps i j + Ps k l)))) ^ 3 * sco (Ps i j + Ps k l) (dsq (PP i j 0 - PP k l 0) (PP i j 1 - PP k l 1) (PP i j 2 - PP k l 2)) -/ ring
def bu (p : ℕ) := G (oU+p)
def mo := combine nU bu Uo
def gm (i j k l : ℕ) := S4 nU nU nU nU (fun p q r s => Uo i p * Uo j q * (Uo k r * Uo l s)) era
lemma era1 (i j k l) : era i j k l = era j i k l := by simp only [era, syi, max_comm i j, min_comm i j]
lemma era2 (i j k l) : era i j k l = era k l i j := by rw [era, era, max_comm, min_comm]
lemma gm1 (i j k l) : gm i j k l = gm j i k l := by
  rw [gm, gm]; nth_rw 1 [show era = fun p q r s => era q p r s by ext; /-> ⊢ era x✝³ x✝² x✝¹ x✝ = era x✝² x✝³ x✝¹ x✝ -/ exact era1 ..]
  --> ⊢ (S4 nU nU nU nU (fun p q r s => Uo i p * Uo j q * (Uo k r * Uo l s)) fun p q r s => era q p r s) = S4 nU nU nU nU (fun p q r s => Uo j p * Uo i q * (Uo k r * Uo l s)) era
  unfold S4; /-> ⊢ ∑ i_1 ∈ range nU, ∑ j_1 ∈ range nU, ∑ k_1 ∈ range nU, ∑ l_1 ∈ range nU, … i_1 j_1 k_1 l_1 * (fun p q r s => era q p r s) i_1 j_1 k_1 l_1 = ∑ i_1 ∈ range nU, ∑ j_1 ∈ range nU, ∑ k_1 ∈ range nU, ∑ l_1 ∈ range nU, … i_1 j_1 k_1 l_1 * era i_1 j_1 k_1 l_1 -/ sums0
lemma gm2 (i j k l) : gm i j k l = gm k l i j := by
  rw [gm, gm]; nth_rw 1 [show era = fun p q r s => era r s p q by ext; /-> ⊢ era x✝³ x✝² x✝¹ x✝ = era x✝¹ x✝ x✝³ x✝² -/ exact era2 ..]
  --> ⊢ (S4 nU nU nU nU (fun p q r s => Uo i p * Uo j q * (Uo k r * Uo l s)) fun p q r s => era r s p q) = S4 nU nU nU nU (fun p q r s => Uo k p * Uo l q * (Uo i r * Uo j s)) era
  unfold S4; /-> ⊢ ∑ i_1 ∈ range nU, ∑ j_1 ∈ range nU, ∑ k_1 ∈ range nU, ∑ l_1 ∈ range nU, … i_1 j_1 k_1 l_1 * (fun p q r s => era r s p q) i_1 j_1 k_1 l_1 = ∑ i_1 ∈ range nU, ∑ j_1 ∈ range nU, ∑ k_1 ∈ range nU, ∑ l_1 ∈ range nU, … i_1 j_1 k_1 l_1 * era i_1 j_1 k_1 l_1 -/ sums0
lemma X1e (i q r s) : X1 i q r s = ∑ p ∈ range nU, Uo i p * era p q r s :=
  symt (f := fun r s => ∑ p ∈ range nU, Uo i p * era p q r s) (fun _ _ => rfl) (fun r s => sc fun p => by rw [era2, era1, era2]) r s
lemma Jme (i k a b) : Jm i k a b = gm i k a b := by simp only [Jm, J3, J2, X1e, gm, S4]; /-> ⊢ ∑ x ∈ range nU, Uo b x * ∑ x_1 ∈ range nU, Uo a x_1 * ∑ x_2 ∈ range nU, Uo k x_2 * ∑ p ∈ range nU, Uo i p * era p x_2 x_1 x = ∑ x ∈ range nU, ∑ x_1 ∈ range nU, ∑ x_2 ∈ range nU, ∑ x_3 ∈ range nU, Uo i x * Uo k x_1 * (Uo a x_2 * Uo b x_3) * era x x_1 x_2 x_3 -/ sums
lemma Kme (i k a b) : Km i k a b = gm i k a b := by simp only [Km, K3, K2, X1e, gm, S4]; /-> ⊢ ∑ x ∈ range nU, Uo b x * ∑ x_1 ∈ range nU, Uo k x_1 * ∑ x_2 ∈ range nU, Uo a x_2 * ∑ p ∈ range nU, Uo i p * era p x_1 x_2 x = ∑ x ∈ range nU, ∑ x_1 ∈ range nU, ∑ x_2 ∈ range nU, ∑ x_3 ∈ range nU, Uo i x * Uo k x_1 * (Uo a x_2 * Uo b x_3) * era x x_1 x_2 x_3 -/ sums
lemma tts (i j a b) : tt i j a b = tt j i b a := add_comm ..
lemma tas (i j p q) : ta j i p q = ta i j q p := by
  simp only [ta, th, mul_sum]; rw [sum_comm]; /-> ⊢ ∑ y ∈ range nV, ∑ x ∈ range nV, Uo (9 + x) p * (tt j i x y * Uo (9 + y) q) = ∑ a ∈ range nV, ∑ i_1 ∈ range nV, Uo (9 + a) q * (tt i j a i_1 * Uo (9 + i_1) p) -/ exact sc fun a => sc fun b => by rw [tts]; /-> a b : ℕ  ⊢ Uo (9 + b) p * (tt i j a b * Uo (9 + a) q) = Uo (9 + a) q * (tt i j a b * Uo (9 + b) p) -/ ring
lemma lad_eq (D : Dec nU) (h9 : 9 ≤ nU) : ∑ i ∈ range 9, ∑ j ∈ range 9, ∑ a ∈ range nV, ∑ b ∈ range nV, tt i j a b * ∑ c ∈ range nV, ∑ d ∈ range nV, gm (9+c) (9+a) (9+d) (9+b) * tau i j c d = lad := by
  have tr (i j) (g : ℕ → ℕ → ℝ) : S2 nV nV (tt i j) (fun a b => S2 nU nU (fun p q => Uo (9+a) p * Uo (9+b) q) g) = S2 nU nU (ta i j) g := by simp only [S2, ta, th]; /-> ⊢ ∑ x ∈ range nV, ∑ x_1 ∈ range nV, tt i j x x_1 * ∑ x_2 ∈ range nU, ∑ x_3 ∈ range nU, Uo (9 + x) x_2 * Uo (9 + x_1) x_3 * g x_2 x_3 = ∑ i_1 ∈ range nU, ∑ j_1 ∈ range nU, (∑ a ∈ range nV, Uo (9 + a) i_1 * ∑ b ∈ range nV, tt i j a b * Uo (9 + b) j_1) * g i_1 j_1 -/ sums
  have tu (i j) : tau i j = fun a b => 8*tt i j a b - 4*tt j i a b := by ext a b; /-> a b : ℕ  ⊢ tau i j a b = 8 * tt i j a b - 4 * tt j i a b -/ rw [tau, tts i j b a]
  have e1 (i j a b) : ∑ c ∈ range nV, ∑ d ∈ range nV, gm (9+c) (9+a) (9+d) (9+b) * tau i j c d = S2 nU nU (fun p q => Uo (9+a) p * Uo (9+b) q) fun p q => S2 nV nV (tau i j) fun c d => S2 nU nU (fun p q => Uo (9+c) p * Uo (9+d) q) fun r s => era r p s q := by
    simp only [gm, S2, S4]; sums
  trans ∑ i ∈ range 9, ∑ j ∈ range 9, S2 nU nU (ta i j) fun p q => S2 nU nU (fun r s => 8*ta i j r s - 4*ta j i r s) fun r s => era r p s q
  --> ⊢ … = ∑ i ∈ range 9, ∑ j ∈ range 9, S2 nU nU (ta i j) fun p q => S2 nU nU (fun r s => 8 * ta i j r s - 4 * ta j i r s) fun r s => era r p s q
  · refine sc fun i => sc fun j => ?_
    --> i j : ℕ
    --> ⊢ ∑ a ∈ range nV, ∑ b ∈ range nV, tt i j a b * ∑ c ∈ range nV, ∑ d ∈ range nV, gm (9 + c) (9 + a) (9 + d) (9 + b) * tau i j c d = S2 nU nU (ta i j) fun p q => S2 nU nU (fun r s => 8 * ta i j r s - 4 * ta j i r s) fun r s => era r p s q
    simp only [e1]; refine (tr i j _).trans ?_; /-> ⊢ (S2 nU nU (ta i j) fun p q => S2 nV nV (tau i j) fun c d => S2 nU nU (fun p q => Uo (9 + c) p * Uo (9 + d) q) fun r s => era r p s q) = … -/ simp only [tu, S2_sub, S2_mul, tr]
  --> ⊢ (∑ i ∈ range 9, ∑ j ∈ range 9, S2 nU nU (ta i j) fun p q => S2 nU nU (fun r s => 8 * ta i j r s - 4 * ta j i r s) fun r s => era r p s q) = lad
  have D9 : Dec 9 := fun i hi => D i (by omega)
  have o (a b c d) : era a b c d = era b a d c := by rw [era1, era2, era1, era2]
  rw [D9.sum]; simp only [S2, D.sum, lad, lrow, tU, show trin 9 0 = 45 from rfl, mul_sum, ← sum_add_distrib]
  rw [← pull2, sum_hw]; refine sc fun t => sc fun u => ?_
  --> t u : ℕ  ⊢ (long)
  simp only [mul_sum, ← sum_add_distrib]; refine sc fun e => ?_
  --> e : ℕ  ⊢ (long)
  simp only [tpl, tmi, tas (tI e) (tJ e), o (tI u), o (tJ u), era2 (tJ t) _ (tI t)]; ring
lemma upper (F : Up.Facts) : curve 1.8 < UP := by
  have nu : still ++ shifted 1.8 moving = [(8, vec (cen 0)), (8, vec (cen 1)), (1, vec (cen 2)), (1, vec (cen 5))] := by rw [nucl]; /-> ⊢ [(8, vec (cen 0)), (8, vec (cen 1)), (1, vec (cen 2)), (1, !₂[0, 0, 1.8])] = … -/ norm_num [vec, cen]
  rw [curve]; generalize still ++ shifted 1.8 moving = L at *
  --> L : List (ℝ × Space)
  --> nu : L = [(8, vec (cen 0)), (8, vec (cen 1)), (1, vec (cen 2)), (1, vec (cen 5))]
  --> ⊢ (molecule 18 9 L).groundEnergy < UP
  have E := elements_molecule 18 9 L
  --> E : Elements (form (molecule 18 9 L)) (nuclearRepulsion L) (form₁ fun y => -(List.map (fun n => n.1 / ‖y - n.2‖) L).sum) fun ρ σ => ∫ (y : Space) (z : Space), ρ y * σ z / ‖y - z‖
  have D : Dec nU := F.1
  have f := F.2.2.1; try simp only [and_assoc] at f
  --> f : 9 ≤ nU ∧ 0 < nrm ∧ 64 / √(cd 0 1) + 8 / √(cd 0 2) + 8 / √(cd 1 2) + 8 / √(cd 0 5) + 8 / √(cd 1 5) + 1 / √(cd 2 5) + ∑ i ∈ range 9, (hmo i i + fo i i) + (∑ i ∈ range 9, ∑ j ∈ range 9, ∑ a ∈ range nV, ∑ b ∈ range nV, tt i j a b * Rs i j a b + lad) / nrm < UP
  obtain ⟨h9, np, fin⟩ := f
  --> h9 : 9 ≤ nU;  np : 0 < nrm
  --> fin : 64 / √(cd 0 1) + 8 / √(cd 0 2) + 8 / √(cd 1 2) + 8 / √(cd 0 5) + 8 / √(cd 1 5) + 1 / √(cd 2 5) + ∑ i ∈ range 9, (hmo i i + fo i i) + (∑ i ∈ range 9, ∑ j ∈ range 9, ∑ a ∈ range nV, ∑ b ∈ range nV, tt i j a b * Rs i j a b + lad) / nrm < UP
  have tb (p) (_ : p < nU) : Trial (bu p) := Gt _
  have O : Orbitals (9+nV) mo := orbitals_of_gramSchmidt tb (fun p q => SS (oU+p) (oU+q)) Cu Wg (fun _ _ _ _ => SS_eq ..) (fun j _ i _ => by rw [Wg]; rfl) (fun i p => by rw [Uo]) F.2.1
  have B := CI.SpinOrbitals.interleave (φ := fun _ => mo) fun _ _ => O
  --> B : CI.SpinOrbitals (2 * (9 + nV)) (fun x => x % 2) fun p => mo (p / 2)
  have eh (a b) : form₁ (fun y => -(L.map fun n => n.1 / ‖y - n.2‖).sum) (mo a) (mo b) = hmo a b := by
    rw [mo, E.one_combine tb]; simp only [hmo, hha, mul_sum, mul_assoc]; refine sc fun p => sc fun q => ?_
    --> p q : ℕ  ⊢ Uo a p * (form₁ … (bu p) (bu q) * Uo b q) = Uo a p * (hao p q * Uo b q)
    congr 2; simp only [bu, hao, ← att_eq, ← L2_eq, ← grn _ (Gt _)]
    --> ⊢ form₁ … (G (oU + p)) (G (oU + q)) = (∫ (x : Space), dot (G (oU + p)) (G (oU + q)) x) / 2 - ((8 * ∫ (x : Space), 1 / ‖x - vec (cen 0)‖ * (G (oU + p) x * G (oU + q) x)) + ((8 * ∫ (x : Space), 1 / ‖x - vec (cen 1)‖ * (G (oU + p) x * G (oU + q) x)) + ((∫ (x : Space), 1 / ‖x - vec (cen 2)‖ * (G (oU + p) x * G (oU + q) x)) + ∫ (x : Space), 1 / ‖x - vec (cen 5)‖ * (G (oU + p) x * G (oU + q) x))))
    simp (disch := fun_prop) only [← integral_const_mul, ← integral_div, ← integral_add, ← integral_sub]
    --> ⊢ … = ∫ (a : Space), dot (G (oU + p)) (G (oU + q)) a / 2 - (8 * (1 / ‖a - vec (cen 0)‖ * (G (oU + p) a * G (oU + q) a)) + (8 * (1 / ‖a - vec (cen 1)‖ * (G (oU + p) a * G (oU + q) a)) + (1 / ‖a - vec (cen 2)‖ * (G (oU + p) a * G (oU + q) a) + 1 / ‖a - vec (cen 5)‖ * (G (oU + p) a * G (oU + q) a))))
    exact icg fun x => by simp [nu, dot, Fin.sum_univ_three]; ring
  have eg (i j k l) : ∫ y, ∫ z, (mo i * mo j) y * (mo k * mo l) z / ‖y-z‖ = gm i j k l := by
    refine (E.two_combine tb i j k l).trans (scr fun p hp => scr fun q hq => scr fun r hr => scr fun s hs => ?_)
    --> p : ℕ;  hp : p < nU;  q : ℕ;  hq : q < nU;  r : ℕ;  hr : r < nU;  s : ℕ;  hs : s < nU
    --> ⊢ (Uo i p * Uo j q * ∫ (y : Space) (z : Space), (bu p * bu q) y * (bu r * bu s) z / ‖y - z‖) * (Uo k r * Uo l s) = (fun p q r s => Uo i p * Uo j q * (Uo k r * Uo l s)) p q r s * era p q r s
    rw [era, D.acc (fun i j k l => erf4 (oU+i) (oU+j) (oU+k) (oU+l)) (fun i j k l => by simp only [erf4, SSc (oU+i) (oU+j), Psc (oU+i) (oU+j), d4a (oU+i) (oU+j)]) (fun i j k l => by rw [erf4, erf4, d4b, add_comm (Ps _ _), mul_comm (SS _ _)]) Ert (fun _ _ => rfl) hp hq hr hs, ← er_eq, mul_right_comm]; /-> ⊢ Uo i p * Uo j q * (Uo k r * Uo l s) * … = … * rep (G (oU + p) * G (oU + q)) (G (oU + r) * G (oU + s)) -/ rfl
  have hc (a b) : hmo a b = hmo b a := by rw [← eh, ← eh, form₁_comm]
  let t (i j : Fin 9) (a b : Fin nV) := tt i j a b
  obtain ⟨c1, c2⟩ := (sh nV).cid (fun p q => hmo (ix nV p) (ix nV q)) (fun p q r s => gm (ix nV p) (ix nV q) (ix nV r) (ix nV s)) (CI.dot (2*(9+nV))) (sha nV) CI.dot_comm (shn nV) ⟨fun _ _ _ _ => gm1 .., fun _ _ _ _ => gm2 ..⟩ (fun u v => by
    --> u v : CI.Vec
    --> ⊢ (sh nV).H (fun p q => hmo (ix nV p) (ix nV q)) (fun p q r s => gm (ix nV p) (ix nV q) (ix nV r) (ix nV s)) ((CI.dot (2 * (9 + nV))) u) v = (sh nV).H (fun p q => hmo (ix nV p) (ix nV q)) (fun p q r s => gm (ix nV p) (ix nV q) (ix nV r) (ix nV s)) ((CI.dot (2 * (9 + nV))) v) u
    unfold Sh.H; refine congrArg₂ _ ?_ (congrArg (· / 2) ?_)
    --> ⊢ ∑ p, ∑ q, … p q * ((CI.dot (2 * (9 + nV))) u) (((sh nV).E p q) v) = ∑ p, ∑ q, … p q * ((CI.dot (2 * (9 + nV))) v) (((sh nV).E p q) u)
    · rw [sum_comm]; /-> ⊢ ∑ y, ∑ x, … x y * ((CI.dot (2 * (9 + nV))) u) (((sh nV).E x y) v) = … -/ exact sc fun p => sc fun q => by beta_reduce; /-> p q : Fin 9 ⊕ Fin nV  ⊢ hmo (ix nV q) (ix nV p) * ((CI.dot (2 * (9 + nV))) u) (((sh nV).E q p) v) = hmo (ix nV p) (ix nV q) * … -/ rw [hc, ← sha, CI.dot_comm]
    --> ⊢ ∑ p, ∑ q, ∑ r, ∑ s, … p q r s * (((CI.dot (2 * (9 + nV))) u) (((sh nV).E p q) (((sh nV).E r s) v)) - (if q = r then 1 else 0) * ((CI.dot (2 * (9 + nV))) u) (((sh nV).E p s) v)) = ∑ p, ∑ q, ∑ r, ∑ s, … p q r s * (((CI.dot (2 * (9 + nV))) v) (((sh nV).E p q) (((sh nV).E r s) u)) - (if q = r then 1 else 0) * ((CI.dot (2 * (9 + nV))) v) (((sh nV).E p s) u))
    · refine pull3.trans (sc fun p => pull2.trans (sc fun q => pull1.trans (sc fun r => sc fun s => ?_)))
      --> p q r s : Fin 9 ⊕ Fin nV
      --> ⊢ … s r q p * (((CI.dot (2 * (9 + nV))) u) (((sh nV).E s r) (((sh nV).E q p) v)) - (if r = q then 1 else 0) * ((CI.dot (2 * (9 + nV))) u) (((sh nV).E s p) v)) = …
      beta_reduce; rw [gm1, gm2, gm1, ← sha, ← sha, ← sha nV s p v, CI.dot_comm _ v, CI.dot_comm u]; simp only [@eq_comm _ r q]) t (fun i j a b => tau i j a b) (fun _ _ _ _ => tts ..) (fun _ _ _ _ => rfl)
  --> c1 : ((CI.dot (2 * (9 + nV))) ((sh nV).z + (sh nV).D t)) ((sh nV).z + (sh nV).D t) = 1 + ∑ i, ∑ j, ∑ a, ∑ b, t i j a b * tau ↑i ↑j ↑a ↑b
  have mem : (sh nV).z + (sh nV).D t ∈ CI.sector (2*(9+nV)) (· % 2) 9 9 :=
    add_mem (shz _) (sum_mem fun _ _ => sum_mem fun _ _ => sum_mem fun _ _ => sum_mem fun _ _ => Submodule.smul_mem _ _ (shm _ (shm _ (shz _))))
  generalize (sh nV).z + (sh nV).D t = v at *
  --> v : CI.Vec;  c1 : ((CI.dot (2 * (9 + nV))) v) v = 1 + ∑ i, ∑ j, ∑ a, ∑ b, t i j a b * tau ↑i ↑j ↑a ↑b
  --> mem : v ∈ CI.sector (2 * (9 + nV)) (fun x => x % 2) 9 9
  refine (regular_molecule ..).groundEnergy_lt ((smoothable_pauli 9).admits (CI.trial_wave (v := v) (up := 9) B) CI.pauli_wave) ?_
  --> ⊢ (molecule 18 9 L).energy (CI.wave 18 9 (2 * (9 + nV)) (fun x => x % 2) (fun p => mo (p / 2)) v) < UP * ∫ (x : Config 18), CI.wave 18 9 (2 * (9 + nV)) (fun x => x % 2) (fun p => mo (p / 2)) v x ^ 2
  simp only [sq]; rw [← form_self, CI.element_wave E B rfl mem mem, CI.overlap_wave B rfl mem mem]
  --> ⊢ CI.element (2 * (9 + nV)) (fun x => x % 2) (nuclearRepulsion L) (fun p q => form₁ (fun y => -(List.map (fun n => n.1 / ‖y - n.2‖) L).sum) (mo (p / 2)) (mo (q / 2))) (fun p q r s => ∫ (y : Space) (z : Space), (mo (p / 2) * mo (q / 2)) y * (mo (r / 2) * mo (s / 2)) z / ‖y - z‖) v v < UP * ((CI.dot (2 * (9 + nV))) v) v
  simp only [eh, eg]; rw [shel nV _ hmo gm, c1, c2]
  have n : 1 + ∑ i, ∑ j, ∑ a, ∑ b, t i j a b * tau i j a b = nrm := by simp only [nrm, sum_range, t]
  have k := mul_lt_mul_of_pos_right fin np
  --> k : (64 / √(cd 0 1) + 8 / √(cd 0 2) + 8 / √(cd 1 2) + 8 / √(cd 0 5) + 8 / √(cd 1 5) + 1 / √(cd 2 5) + ∑ i ∈ range 9, (hmo i i + fo i i) + (∑ i ∈ range 9, ∑ j ∈ range 9, ∑ a ∈ range nV, ∑ b ∈ range nV, tt i j a b * Rs i j a b + lad) / nrm) * nrm < UP * nrm
  --> ⊢ (long)
  rw [add_mul, div_mul_cancel₀ _ np.ne', add_mul, ← lad_eq D h9] at k
  --> k : (… + 1 / √(cd 2 5)) * nrm + (∑ i ∈ range 9, (hmo i i + fo i i)) * nrm + (… + ∑ i ∈ range 9, ∑ j ∈ range 9, ∑ a ∈ range nV, ∑ b ∈ range nV, tt i j a b * ∑ c ∈ range nV, ∑ d ∈ range nV, gm (9 + c) (9 + a) (9 + d) (9 + b) * tau i j c d) < UP * nrm
  --> ⊢ (long)
  rw [n, ← add_assoc]; refine lt_of_eq_of_lt (congrArg₂ _ (congrArg₂ _ (congrArg (· * nrm) ?_) (congrArg (· * nrm) ?_)) ?_) k
  --> ⊢ nuclearRepulsion L = 64 / √(cd 0 1) + 8 / √(cd 0 2) + 8 / √(cd 1 2) + 8 / √(cd 0 5) + 8 / √(cd 1 5) + 1 / √(cd 2 5)
  · simp only [nu, nuclearRepulsion, List.map, List.sum_cons, List.sum_nil, cdn]; /-> ⊢ 8 * 8 / √(cd 0 1) + (8 * 1 / √(cd 0 2) + (8 * 1 / √(cd 0 5) + 0)) + (8 * 1 / √(cd 1 2) + (8 * 1 / √(cd 1 5) + 0) + (1 * 1 / √(cd 2 5) + 0 + (0 + 0))) = … -/ ring
  --> ⊢ (e0 (fun p q => hmo (ix nV p) (ix nV q)) fun p q r s => gm (ix nV p) (ix nV q) (ix nV r) (ix nV s)) = ∑ i ∈ range 9, (hmo i i + fo i i)
  · simp only [e0, fk, fo, Jme, Kme, sum_range, ix]
  · simp only [← sum_add_distrib, ← mul_add, Rs, Lm, PR, fk, fo, Jme, Kme, sum_range, ix, t]
end HP
end
end

-- Module Main
theorem Facts.Pt (h : _root_.Facts) : Pt.Facts :=
  ⟨h.1, h.2.1, h.2.2.1, h.2.2.2.1, trivial⟩
theorem Facts.Pr (h : _root_.Facts) : Pr.Facts :=
  ⟨h.2.2.2.2.1, trivial⟩
theorem Facts.So (h : _root_.Facts) : So.Facts :=
  ⟨h.2.2.2.2.2.1, h.2.2.2.2.2.2.1, h.2.2.2.2.2.2.2.1, trivial⟩
theorem Facts.Bx (h : _root_.Facts) : Bx.Facts := …  -- left out, as it's much like another proof
theorem Facts.Lo (h : _root_.Facts) : Lo.Facts := …  -- left out, as it's much like another proof
theorem Facts.Up (h : _root_.Facts) : Up.Facts := …  -- left out, as it's much like another proof
section
theorem main : Facts → Claim (-155.2189) ∧ ¬Claim (-151.3307) := fun h => by
  --> ⊢ Claim (-155.2189) ∧ ¬Claim (-151.3307)
  have l : ∀ y ∈ curve '' Set.Icc 1.6 2.4, Numerics.LOW ≤ y := by
    rintro _ ⟨t, ht, rfl⟩; /-> t : ℝ;  ht : t ∈ Set.Icc 1.6 2.4  ⊢ Numerics.LOW ≤ curve t -/ exact HP.lower h.Pt h.Bx h.Pr h.So h.Lo ht
  have m : curve 1.8 ∈ curve '' Set.Icc 1.6 2.4 := ⟨1.8, by norm_num, rfl⟩
  exact ⟨le_csInf ⟨_, m⟩ l, not_le.2 ((csInf_le ⟨_, l⟩ m).trans_lt (HP.upper h.Up))⟩
end
```
